# Energy of a chain of 5 units of nylon 6 (C₃₀H₅₇N₅O₅): bounds proved in Lean

## Problem

I want rigorous lower and upper bounds on the ground-state energy of a chain of 5 units of nylon 6 (C₃₀H₅₇N₅O₅), in hartree. It has 312 electrons, whose total spin is free. The Hamiltonian is the nonrelativistic Coulomb one, with fixed point nuclei, and the energy includes their repulsion. The Lean file below gives their positions in bohr.

## Result

The exact value is between -2642.24 and -1765.2. The bounds differ by 33% of the size of the lower one.

## The claim in Lean 4

```lean
import Mathlib

open MeasureTheory

abbrev Space := EuclideanSpace ℝ (Fin 3)

/-- `N` quantum particles: their masses, their potential energy, and a condition on their wave function. -/
structure Particles (N : ℕ) where
  mass : Fin N → ℝ
  potential : (Fin N → Space) → ℝ
  Allowed : ((Fin N → Space) → ℝ) → Prop

def Particles.IsState {N : ℕ} (S : Particles N) (ψ : (Fin N → Space) → ℝ) : Prop :=
  ContDiff ℝ (⊤ : ℕ∞) ψ ∧ HasCompactSupport ψ ∧ S.Allowed ψ ∧ ∫ x, ψ x ^ 2 = 1

noncomputable def kinetic {N : ℕ} (mass : Fin N → ℝ) (ψ : (Fin N → Space) → ℝ)
    (x : Fin N → Space) : ℝ :=
  ∑ i, ∑ k, fderiv ℝ ψ x (Pi.single i (EuclideanSpace.single k 1)) ^ 2 / (2 * mass i)

noncomputable def Particles.energy {N : ℕ} (S : Particles N) (ψ : (Fin N → Space) → ℝ) : ℝ :=
  ∫ x, (kinetic S.mass ψ x + S.potential x * ψ x ^ 2)

noncomputable def Particles.groundEnergy {N : ℕ} (S : Particles N) : ℝ :=
  sInf (S.energy '' {ψ | S.IsState ψ})

/-- The Pauli principle for electrons, of which the first `up` have spin up and the rest spin down. -/
def Pauli {N : ℕ} (up : ℕ) (ψ : (Fin N → Space) → ℝ) : Prop :=
  ∀ i j : Fin N, i ≠ j → (i.val < up ↔ j.val < up) → ∀ x, ψ (x ∘ Equiv.swap i j) = -ψ x

/-- The Coulomb energy of electrons at `x`, among nuclei given as (charge, position). -/
noncomputable def coulomb {N : ℕ} (nuclei : List (ℝ × Space)) (x : Fin N → Space) : ℝ :=
  ∑ i, ((∑ j ∈ Finset.Iio i, 1 / ‖x i - x j‖) - (nuclei.map fun n => n.1 / ‖x i - n.2‖).sum)

/-- The Coulomb repulsion of the nuclei, with each pair counted once. -/
noncomputable def nuclearRepulsion : List (ℝ × Space) → ℝ
  | [] => 0
  | n :: rest => (rest.map fun m => n.1 * m.1 / ‖n.2 - m.2‖).sum + nuclearRepulsion rest

/-- `N` electrons, `up` of them with spin up, among fixed nuclei. -/
noncomputable def molecule (N up : ℕ) (nuclei : List (ℝ × Space)) : Particles N where
  mass _ := 1
  potential x := coulomb nuclei x + nuclearRepulsion nuclei
  Allowed := Pauli up

/-- The same particles, with a further condition on their wave function. -/
def Particles.restrict {N : ℕ} (S : Particles N) (P : ((Fin N → Space) → ℝ) → Prop) : Particles N :=
  { S with Allowed := fun ψ => S.Allowed ψ ∧ P ψ }

/-- The same particles, with `V` added to their potential energy. -/
def Particles.perturb {N : ℕ} (S : Particles N) (V : (Fin N → Space) → ℝ) : Particles N :=
  { S with potential := fun x => S.potential x + V x }

/-- The energy levels, by the min-max principle. They are counted from 0, with multiplicity. -/
noncomputable def Particles.level {N : ℕ} (S : Particles N) (k : ℕ) : ℝ :=
  sInf {E | ∃ ψ : Fin (k + 1) → (Fin N → Space) → ℝ, ∀ c : Fin (k + 1) → ℝ, ∑ a, c a ^ 2 = 1 →
    S.IsState (∑ a, c a • ψ a) ∧ S.energy (∑ a, c a • ψ a) ≤ E}

noncomputable def mean {N : ℕ} (f ψ : (Fin N → Space) → ℝ) : ℝ :=
  ∫ x, f x * ψ x ^ 2

/-- The value of `A` in the ground state, or its least value if there are several: the lower limit of
`A ψ` as the energy of `ψ` tends to the lowest. -/
noncomputable def Particles.groundValue {N : ℕ} (S : Particles N) (A : ((Fin N → Space) → ℝ) → ℝ) : ℝ :=
  sSup {a | ∃ ε > 0, ∀ ψ, S.IsState ψ → S.energy ψ ≤ S.groundEnergy + ε → a ≤ A ψ}

noncomputable def nuclei : List (ℝ × Space) :=
  [(7, !₂[-0.998, 6.65, -30.073]), (6, !₂[-0.517, 5.96, -27.448]), (6, !₂[-0.467, 3.087, -27.163]),
   (6, !₂[0.263, 2.207, -24.502]), (6, !₂[-1.64, 2.994, -22.465]), (6, !₂[-0.995, 1.878, -19.878]),
   (6, !₂[-1.627, -0.913, -19.646]), (8, !₂[-2.8, -2.106, -21.246]), (7, !₂[-0.789, -1.95, -17.399]),
   (6, !₂[-0.997, -4.645, -16.952]), (6, !₂[-0.873, -5.315, -14.146]), (6, !₂[1.728, -4.807, -12.981]),
   (6, !₂[1.998, -5.839, -10.291]), (6, !₂[0.226, -4.578, -8.39]), (6, !₂[0.711, -5.466, -5.705]),
   (8, !₂[2.344, -7.005, -5.134]), (7, !₂[-0.885, -4.35, -3.974]), (6, !₂[-0.729, -4.897, -1.296]),
   (6, !₂[1.376, -3.387, -0.019]), (6, !₂[1.413, -3.862, 2.831]), (6, !₂[3.681, -2.674, 4.188]),
   … (24 more lines like those above)
   (1, !₂[-3.981, -3.735, 23.877]), (1, !₂[1.467, -2.102, 25.032]), (1, !₂[-1.31, -0.646, 26.225]),
   (1, !₂[0.584, -3.532, 29.46])]

noncomputable def quantity : ℝ :=
  (molecule 312 156 nuclei).groundEnergy

def Claim (bound : ℝ) : Prop :=
  bound ≤ quantity
```

## Numerical facts

These assertions were checked in ball arithmetic. The proof assumes them, as the proposition `Facts` about exact real numbers, with their definitions in the namespace `Numerics`. A body of `...` stands for an array in the certificate.

```python
# Left out here: 76 repetitive lines, which define qm_gauss_derivative, qm_gauss_coefficient, qm_boys_down, qm_hermite_coulomb, qm_expansion, qm_product, qm_overlap, qm_slopes, qm_triple, ty, dn, un and more.

def ZZ(a: Nat) -> Real:
    return (real(7) if a==0 else real(6) if a==1 else real(6) if a==2 else real(6) if a==3 else real(6) if a==4 else real(6) if a==5 else real(6) if a==6 else real(8) if a==7 else real(7) if a==8 else real(6) if a==9 else real(6) if a==10 else real(6) if a==11 else real(6) if a==12 else real(6) if a==13 else real(6) if a==14 else real(8) if a==15 else real(7) if a==16 else real(6) if a==17 else real(6) if a==18 else real(6) if a==19 else real(6) if a==20 else real(6) if a==21 else real(6) if a==22 else real(8) if a==23 else real(7) if a==24 else real(6) if a==25 else real(6) if a==26 else real(6) if a==27 else real(6) if a==28 else real(6) if a==29 else real(6) if a==30 else real(8) if a==31 else real(7) if a==32 else real(6) if a==33 else real(6) if a==34 else real(6) if a==35 else real(6) if a==36 else real(6) if a==37 else real(6) if a==38 else real(8) if a==39 else real(1) if a==40 else real(1) if a==41 else real(1) if a==42 else real(1) if a==43 else real(1) if a==44 else real(1) if a==45 else real(1) if a==46 else real(1) if a==47 else real(1) if a==48 else real(1) if a==49 else real(1) if a==50 else real(1) if a==51 else real(1) if a==52 else real(1) if a==53 else real(1) if a==54 else real(1) if a==55 else real(1) if a==56 else real(1) if a==57 else real(1) if a==58 else real(1) if a==59 else real(1) if a==60 else real(1) if a==61 else real(1) if a==62 else real(1) if a==63 else real(1) if a==64 else real(1) if a==65 else real(1) if a==66 else real(1) if a==67 else real(1) if a==68 else real(1) if a==69 else real(1) if a==70 else real(1) if a==71 else real(1) if a==72 else real(1) if a==73 else real(1) if a==74 else real(1) if a==75 else real(1) if a==76 else real(1) if a==77 else real(1) if a==78 else real(1) if a==79 else real(1) if a==80 else real(1) if a==81 else real(1) if a==82 else real(1) if a==83 else real(1) if a==84 else real(1) if a==85 else real(1) if a==86 else real(1) if a==87 else real(1) if a==88 else real(1) if a==89 else real(1) if a==90 else real(1) if a==91 else real(1) if a==92 else real(1) if a==93 else real(1) if a==94 else real(1) if a==95 else real(1))
# Left out here: 2 repetitive lines, which define XX.

@table(97,3)
def ip(a: Nat, k: Nat) -> Nat:
    return ((64538 if k==0 else 72186 if k==1 else 35463) if a==0 else (65019 if k==0 else 71496 if k==1 else 38088) if a==1 else (65069 if k==0 else 68623 if k==1 else 38373) if a==2 else (65799 if k==0 else 67743 if k==1 else 41034) if a==3 else (63896 if k==0 else 68530 if k==1 else 43071) if a==4 else (64541 if k==0 else 67414 if k==1 else 45658) if a==5 else (63909 if k==0 else 64623 if k==1 else 45890) if a==6 else (62736 if k==0 else 63430 if k==1 else 44290) if a==7 else (64747 if k==0 else 63586 if k==1 else 48137) if a==8 else (64539 if k==0 else 60891 if k==1 else 48584) if a==9 els … (5209 more characters)
enn=sum(ZZ(a)*ZZ(b)/sqrt(sum((XX(a,k)-XX(b,k))**2 for k in range(3))) for a in range(97) for b in range(a))
def sc(M: Real, R: Real) -> Real:
    return 2*M/sqrt(pi)*boys(0,M**2*R**2)
def mu(t: Nat, k: Nat) -> Real:
    return 1/sqrt(ww()+vv(t,k))
def ee(t: Nat, R: Real) -> Real:
    return exp(-(2*bb(t)*R**2))
def rt(k: Nat) -> Real:
    return sqrt(real(k)/1000)
def nu(t: Nat, R: Real) -> Real:
    return am(t)**2*yy(t)*ee(t,R)-zz(t)
def lo(t: Nat, L: Real, H: Real) -> Real:
    return (nu(t,H)/H if 0<=nu(t,H) else nu(t,H)/L)+am(t)**2*ee(t,H)*(2*bb(t)**2*L**2)-am(t)**2*ee(t,L)*(3*bb(t)+yy(t)**2/8)+sum(qq(t,k)*sc(mu(t,k),H) for k in range(2))
def tb(t: Nat, k: Nat) -> Real:
    return (real(dn(t,k))+real(un(t,k)))/1000000-100
assert 0<ww()
assert all(ty(a)<6 and ZZ(a)==zz(ty(a)) for a in range(97))
assert all(0<bb(t) and 0<yy(t) and 0<=nu(t,rt(1)) and all(0<=qq(t,k) and 0<vv(t,k) for k in range(2)) for t in range(6))
assert all(dn(t,k+1)<=dn(t,k) and un(t,k)<=un(t,k+1) for t in range(12) for k in range(100000))
assert all(tb(t,k)<=lo(t,rt(k),rt(k+1)) and tb(6+t,k)<= -(am(t)**2*ee(t,rt(k))) for t in range(6) for k in range(100000))
assert all(zz(t)-0.00001<=sum(qq(t,k)*erf(mu(t,k)*10) for k in range(2)) and tb(t,100000)<= -0.00001-am(t)**2*ee(t,10)*(3*bb(t)+yy(t)**2/8) and tb(6+t,100000)<= -(am(t)**2*ee(t,10)) for t in range(6))
def near(x: Nat, h: Nat, p: Nat) -> Nat:
    return ((x-p)+(p-(x+h)))**2
def far(x: Nat, h: Nat, p: Nat) -> Nat:
    return max(x+h-p,p-x)**2
def cell(s: Nat, x: Nat, y: Nat, z: Nat, h: Nat) -> Nat:
    return sum(dn(s+ty(a),min(100000,(far(x,h,ip(a,0))+far(y,h,ip(a,1))+far(z,h,ip(a,2)))//1000))+un(s+ty(a),min(100000,(near(x,h,ip(a,0))+near(y,h,ip(a,1))+near(z,h,ip(a,2)))//1000)) for a in range(97))
def tree(n: Nat, s: Nat, m: Nat, x: Nat, y: Nat, z: Nat) -> Nat:
    return 0 if m<=cell(s,x,y,z,2**n) else 1 if n==0 else sum(tree(n-1,s,m,x+i*2**(n-1),y+j*2**(n-1),z+k*2**(n-1)) for i in range(2) for j in range(2) for k in range(2))
assert all(9699000000<=sum(dn(6*s+ty(a),100000)+un(6*s+ty(a),100000) for a in range(97)) for s in range(2))
assert tree(17,6,9699000000,0,0,0)==0
assert tree(17,0,9698765000,0,0,0)==0
def wt(t: Nat) -> Real:
    return 3*yy(t)**5/(8*pi)*am(t)**2
def nr(t: Nat) -> Real:
    return min(pi/yy(t)**3*(1-6*bb(t)/yy(t)**2+45*bb(t)**2/yy(t)**4),exp(0.72*bb(t))*(8*pi/(2*yy(t)+2.4*bb(t))**3))
ref=sum(qq(ty(a),k)*sc(1/sqrt(vv(ty(a),k)+vv(ty(b),l)),sqrt(sum((XX(a,j)-XX(b,j))**2 for j in range(3))))*qq(ty(b),l) for a in range(97) for k in range(2) for b in range(97) for l in range(2))
assert -2642.24<=show(enn-ref/2-312*(1.235+1/sqrt(2*pi*ww()))-2*sum(wt(ty(a))*nr(ty(a)) for a in range(97)))
assert all(0<ex(p) for p in range(240))
@table(240,240)
def ov(p: Nat, q: Nat) -> Real:
    return prod(qm_overlap(ex(p),ce(p,k),0,ex(q),ce(q,k),0) for k in range(3))
@table(240,240)
def kk(p: Nat, q: Nat) -> Real:
    return prod(qm_product(ex(p),ce(p,k),0,ex(q),ce(q,k),0,0) for k in range(3))/(ex(p)+ex(q))
@table(240,240,3)
def pc(p: Nat, q: Nat, k: Nat) -> Real:
    return (ex(p)*ce(p,k)+ex(q)*ce(q,k))/(ex(p)+ex(q))
def ki(p: Nat, q: Nat) -> Real:
    return sum(prod(qm_slopes(ex(p),ce(p,j),0,ex(q),ce(q,j),0) if j==k else qm_overlap(ex(p),ce(p,j),0,ex(q),ce(q,j),0) for j in range(3)) for k in range(3))
def att(p: Nat, q: Nat, a: Nat) -> Real:
    return 2*pi*kk(p,q)*boys(0,(ex(p)+ex(q))*sum((pc(p,q,k)-XX(a,k))**2 for k in range(3)))
pp=2*pi**2
def er(p: Nat, q: Nat, r: Nat, s: Nat) -> Real:
    return pp*sqrt(pi/(ex(p)+ex(q)+(ex(r)+ex(s))))*kk(p,q)*kk(r,s)*boys(0,(ex(p)+ex(q))*(ex(r)+ex(s))/(ex(p)+ex(q)+(ex(r)+ex(s)))*sum((pc(p,q,k)-pc(r,s,k))**2 for k in range(3)))
@table(156,240)
def oc(i: Nat, p: Nat) -> Real:
    return sum(ov(p,q)*co(i,q) for q in range(240))
@table(156,156)
def gw(i: Nat, j: Nat) -> Real:
    return sum(co(j,p)*oc(i,p) for p in range(240))-sum(gw(k,j)*gw(k,i)/gw(k,k) for k in range(i))
@table(156,240)
def gu(i: Nat, p: Nat) -> Real:
    return (co(i,p)-sum(gw(k,i)/sqrt(gw(k,k))*gu(k,p) for k in range(i)))/sqrt(gw(i,i))
@table(240,240)
def dm(p: Nat, q: Nat) -> Real:
    return sum(gu(i,p)*gu(i,q) for i in range(156))
assert all(0<gw(i,i) for i in range(156))
def tm(p: Nat, q: Nat, r: Nat, s: Nat) -> Real:
    return (4*dm(p,q)*dm(r,s)-dm(p,s)*dm(q,r)-dm(p,r)*dm(q,s))*er(p,q,r,s)
def ts(p: Nat, q: Nat, r: Nat, s: Nat) -> Real:
    return 0.000000000002 if abs(kk(p,q)*kk(r,s))<=0.00000000000000000000001 else tm(p,q,r,s)
def tw(p: Nat, q: Nat) -> Real:
    return real(1) if p==q else real(2)
assert show(enn+sum((dm(p,q)+dm(p,q))*(ki(p,q)/2-sum(ZZ(a)*att(p,q,a) for a in range(97))) for p in range(240) for q in range(240))+sum(tw(p,r)*sum(tw(p,q)*sum(tw(r,s)*ts(p,q,r,s) for s in range(r+1)) for q in range(p+1)) for p in range(240) for r in range(p+1))/2)< -1765.2
assert all(0.02<=ex(p) and all(abs(dm(p,q))<=10000 for q in range(240)) for p in range(240))
```

The certificate's arrays, by value or by size: ty: 97; zz = [1.0, 6.0, 7.0, 8.0, 6.0, 1.0]; am = [0.8859238207477352, 0.9937352897889712, 0.9947811751704435, 0.9976136948531465, 0.99272170698232, 0.7954666641268874]; bb: 6; yy = [1.2830297074967862, 6.118420130988968, 7.123154989049436, 8.094586211240369, 6.13092049504325, 1.5914225297050428]; qq: 6 × 2; vv: 6 × 2; ww = 0.2099632930806409; ex: 240; ce: 240 × 3; co: 156 × 240; dn: 12 × 100001; un: 12 × 100001.

The calls to `show` printed:

```text
[-2642.232877620423853182174 +/- 1.93e-13]
[-1765.235007543048750822123 +/- 1.58e-7]
```

## Proof

Comments that start with `-->` or `/->` are Lean's own output: what is new in the first goal and its hypotheses before the next tactic, apart from very long entries. In them, … is a subterm that hasn't changed since that goal or hypothesis was last shown.

```lean
-- Left out here: 1300 repetitive declarations (Config, unit, unitOf, …, Facts).
section
open QM Numerics Finset Real
noncomputable section
def RR (a:ℕ):Space := !₂[XX a 0,XX a 1,XX a 2]
lemma nuc : nuclei=nucleiOf 97 ZZ XX := rfl
lemma nre : nuclearRepulsion nuclei=enn := by rw [nuc,nuclearRepulsion_nucleiOf];/-> ⊢ ∑ a ∈ range 97, ∑ b ∈ range a, ZZ a * ZZ b / √(∑ k ∈ range 3, (XX a k - XX b k) ^ 2) = enn -/ rfl
def bas (p:ℕ) := gto (ex p) !₂[ce p 0,ce p 1,ce p 2] (fun _=>0)
lemma tri (n) (f:ℕ→ℕ→ℝ) (h:∀p q,f p q=f q p): ∑p∈range n,∑q∈range n,f p q=∑p∈range n,∑q∈range (p+1),tw p q*f p q := by
 induction n with
 | zero => simp
 | succ n ih =>
  rw [sum_range_succ (fun p=>∑q∈range (p+1),_),←ih]
  have : ∑q∈range n,tw n q*f n q=∑q∈range n,2*f n q := sum_congr rfl fun q hq=>by simp [tw,(mem_range.1 hq).ne']
  simp only [sum_range_succ,sum_add_distrib,this,←mul_sum,h _ n];simp [tw];ring
lemma ds (p q):dm p q=dm q p := by simp [dm,mul_comm]
lemma e1 (p q r s):er p q r s=er r s p q := by
 simp only [er,sum_range_succ,sum_range_zero];congr 1
 --> ⊢ pp * √(π / (ex p + ex q + (ex r + ex s))) * kk p q * kk r s = pp * √(π / (ex r + ex s + (ex p + ex q))) * kk r s * kk p q
 · rw [add_comm (ex p+ex q)];/-> ⊢ … * kk p q * kk r s = pp * √(π / (ex r + ex s + (ex p + ex q))) * kk r s * kk p q -/ ring
 --> ⊢ boys 0 ((ex p + ex q) * (ex r + ex s) / (ex p + ex q + (ex r + ex s)) * (0 + (pc p q 0 - pc r s 0) ^ 2 + (pc p q 1 - pc r s 1) ^ 2 + (pc p q 2 - pc r s 2) ^ 2)) = boys 0 ((ex r + ex s) * (ex p + ex q) / (ex r + ex s + (ex p + ex q)) * (0 + (pc r s 0 - pc p q 0) ^ 2 + (pc r s 1 - pc p q 1) ^ 2 + (pc r s 2 - pc p q 2) ^ 2))
 · congr 1;/-> ⊢ (ex p + ex q) * (ex r + ex s) / (ex p + ex q + (ex r + ex s)) * (0 + (pc p q 0 - pc r s 0) ^ 2 + (pc p q 1 - pc r s 1) ^ 2 + (pc p q 2 - pc r s 2) ^ 2) = (ex r + ex s) * (ex p + ex q) / (ex r + ex s + (ex p + ex q)) * (0 + (pc r s 0 - pc p q 0) ^ 2 + (pc r s 1 - pc p q 1) ^ 2 + (pc r s 2 - pc p q 2) ^ 2) -/ ring
lemma e2 (p q r s):er p q r s=er q p r s := by
 have a:kk p q=kk q p := by
  unfold kk;rw [add_comm];congr 1;refine prod_congr rfl fun k _=>?_
  --> k : ℕ;  x✝ : k ∈ range 3
  --> ⊢ qm_product (ex p) (ce p k) 0 (ex q) (ce q k) 0 0 = qm_product (ex q) (ce q k) 0 (ex p) (ce p k) 0 0
  unfold qm_product;dsimp only;unfold qm_expansion;simp;/-> ⊢ ex p * ex q / (ex p + ex q) * (ce p k - ce q k) ^ 2 = ex q * ex p / (ex q + ex p) * (ce q k - ce p k) ^ 2 -/ ring
 have b (k):pc p q k=pc q p k := by unfold pc;/-> ⊢ (ex p * ce p k + ex q * ce q k) / (ex p + ex q) = (ex q * ce q k + ex p * ce p k) / (ex q + ex p) -/ ring
 simp only [er,a,b,add_comm (ex p) (ex q)]
lemma t1 (p q r s):tm p q r s=tm r s p q := by unfold tm;rw [e1,ds r q,ds s p,ds r p,ds s q];/-> ⊢ (4 * dm p q * dm r s - dm p s * dm q r - dm p r * dm q s) * er r s p q = (4 * dm r s * dm p q - dm q r * dm p s - dm p r * dm q s) * er r s p q -/ ring
lemma t2 (p q r s):tm p q r s=tm q p r s := by unfold tm;rw [e2,ds p q];/-> ⊢ (4 * dm q p * dm r s - dm p s * dm q r - dm p r * dm q s) * er q p r s = (4 * dm q p * dm r s - dm q s * dm p r - dm q r * dm p s) * er q p r s -/ ring
lemma four (n): ∑p∈range n,∑q∈range n,∑r∈range n,∑s∈range n,((dm p q+dm p q)*(dm r s+dm r s)-dm p s*dm q r-dm p s*dm q r)*er p q r s=∑p∈range n,∑r∈range (p+1),tw p r*∑q∈range (p+1),tw p q*∑s∈range (r+1),tw r s*tm p q r s := by
 trans ∑p∈range n,∑q∈range n,∑r∈range n,∑s∈range n,tm p q r s
 --> ⊢ … = ∑ p ∈ range n, ∑ q ∈ range n, ∑ r ∈ range n, ∑ s ∈ range n, tm p q r s
 · refine sum_congr rfl fun p _=>sum_congr rfl fun q _=>?_
   --> p : ℕ;  x✝¹ : p ∈ range n;  q : ℕ;  x✝ : q ∈ range n
   --> ⊢ ∑ r ∈ range n, ∑ s ∈ range n, ((dm p q + dm p q) * (dm r s + dm r s) - dm p s * dm q r - dm p s * dm q r) * er p q r s = ∑ r ∈ range n, ∑ s ∈ range n, tm p q r s
   trans ∑r∈range n,∑s∈range n,(tm p q r s+(dm p r*dm q s*er p q r s-dm p s*dm q r*er p q s r))
   --> ⊢ … = ∑ r ∈ range n, ∑ s ∈ range n, (tm p q r s + (dm p r * dm q s * er p q r s - dm p s * dm q r * er p q s r))
   · refine sum_congr rfl fun r _=>sum_congr rfl fun s _=>?_
     --> r : ℕ;  x✝¹ : r ∈ range n;  s : ℕ;  x✝ : s ∈ range n  ⊢ … = tm p q r s + …
     rw [e1 p q s r,e2 s r,e1 r s,tm];/-> ⊢ … = (4 * dm p q * dm r s - dm p s * dm q r - dm p r * dm q s) * er p q r s + (dm p r * dm q s * er p q r s - dm p s * dm q r * er p q r s) -/ ring
   --> ⊢ ∑ r ∈ range n, ∑ s ∈ range n, (tm p q r s + (dm p r * dm q s * er p q r s - dm p s * dm q r * er p q s r)) = …
   simp only [sum_add_distrib,sum_sub_distrib,add_eq_left,sub_eq_zero];/-> ⊢ ∑ x ∈ range n, ∑ x_1 ∈ range n, dm p x * dm q x_1 * er p q x x_1 = ∑ x ∈ range n, ∑ x_1 ∈ range n, dm p x_1 * dm q x * er p q x_1 x -/ exact sum_comm
 --> ⊢ ∑ p ∈ range n, ∑ q ∈ range n, ∑ r ∈ range n, ∑ s ∈ range n, tm p q r s = …
 rw [tri n _ (fun p q=>by simp only [t2 p q])]
 --> ⊢ ∑ p ∈ range n, ∑ q ∈ range (p + 1), tw p q * … = …
 symm;rw [←tri]
 --> ⊢ ∑ p ∈ range n, ∑ q ∈ range n, ∑ q_1 ∈ range (p + 1), tw p q_1 * ∑ s ∈ range (q + 1), tw q s * tm p q_1 q s = …
 · refine sum_congr rfl fun p _=>?_
   --> p : ℕ;  x✝ : p ∈ range n
   --> ⊢ ∑ q ∈ range n, ∑ q_1 ∈ range (p + 1), tw p q_1 * ∑ s ∈ range (q + 1), tw q s * tm p q_1 q s = ∑ q ∈ range (p + 1), tw p q * ∑ r ∈ range n, ∑ s ∈ range n, tm p q r s
   rw [sum_comm];refine sum_congr rfl fun q _=>?_
   --> q : ℕ;  x✝ : q ∈ range (p + 1)
   --> ⊢ ∑ x ∈ range n, tw p q * ∑ s ∈ range (x + 1), tw x s * tm p q x s = …
   rw [←mul_sum,tri n (tm p q) fun r s=>by rw [t1,t2,t1]]
 --> ⊢ ∀ (p q : ℕ), ∑ q_1 ∈ range (p + 1), tw p q_1 * ∑ s ∈ range (q + 1), tw q s * tm p q_1 q s = ∑ q_1 ∈ range (q + 1), tw q q_1 * ∑ s ∈ range (p + 1), tw p s * tm q q_1 p s
 intro p r;simp only [mul_sum];rw [sum_comm]
 --> p r : ℕ
 --> ⊢ ∑ y ∈ range (r + 1), ∑ x ∈ range (p + 1), tw p x * (tw r y * tm p x r y) = ∑ x ∈ range (r + 1), ∑ i ∈ range (p + 1), tw r x * (tw p i * tm r x p i)
 refine sum_congr rfl fun p _=>sum_congr rfl fun q _=>?_
 --> x✝¹ : p ∈ range (r + 1);  q : ℕ;  x✝ : q ∈ range (p✝ + 1)
 --> ⊢ tw p✝ q * (tw r p * tm p✝ q r p) = tw r p * (tw p✝ q * tm r p p✝ q)
 rw [t1];/-> ⊢ tw p✝ q * (tw r p * tm r p p✝ q) = tw r p * (tw p✝ q * tm r p p✝ q) -/ ring
lemma scr (H:∀p<240,0.02≤ex p ∧ ∀q<240,|dm p q|≤10000) {p q r s} (a:p<240) (b:q<240) (c:r<240) (d:s<240):tm p q r s≤ts p q r s:=by
 unfold ts;split_ifs with h;swap;/-> h : ¬|kk p q * kk r s| ≤ 1e-23  ⊢ tm p q r s ≤ tm p q r s -/ rfl
 --> h : |kk p q * kk r s| ≤ 1e-23  ⊢ tm p q r s ≤ 2e-12
 have A:=H p a;have B:=H q b;have C:=H r c;have D:=(H s d).1
 --> A : 2e-2 ≤ ex p ∧ ∀ q < 240, |dm p q| ≤ 10000;  B : 2e-2 ≤ ex q ∧ ∀ q_1 < 240, |dm q q_1| ≤ 10000
 --> C : 2e-2 ≤ ex r ∧ ∀ q < 240, |dm r q| ≤ 10000;  D : 2e-2 ≤ ex s
 have x:0<ex p+ex q:=by linarith [A.1,B.1]
 have y:0<ex r+ex s:=by linarith [C.1]
 have M {a b c d:ℝ} (h:|a|≤c) (g:|b|≤d):|a*b|≤c*d:=by rw [abs_mul];/-> ⊢ |a| * |b| ≤ c * d -/ exact mul_le_mul h g (abs_nonneg _) ((abs_nonneg _).trans h)
 have F (t:ℝ) (h:0≤t):|boys 0 t|≤1:=by
  unfold boys
  refine (intervalIntegral.norm_integral_le_of_norm_le_const (E:=ℝ) (C:=1) fun x _=>?_).trans (by simp)
  --> x : ℝ;  x✝ : x ∈ Set.uIoc 0 1  ⊢ ‖x ^ (2 * 0) * rexp (-t * x ^ 2)‖ ≤ 1
  simp;/-> ⊢ 0 ≤ t * x ^ 2 -/ positivity
 have P:|pp|≤32:=by rw [pp,abs_of_pos (by positivity)];/-> ⊢ 2 * π ^ 2 ≤ 32 -/ nlinarith only [Real.pi_pos,Real.pi_le_four]
 have S:|√(Real.pi/(ex p+ex q+(ex r+ex s)))|≤9:=by
  rw [abs_of_nonneg (by positivity),Real.sqrt_le_left (by norm_num),div_le_iff₀ (add_pos x y)];/-> ⊢ π ≤ 9 ^ 2 * (ex p + ex q + (ex r + ex s)) -/ linarith [A.1,B.1,C.1,Real.pi_le_four]
 have i:=abs_le.1 (M (A.2 q b) (C.2 s d));have j:=abs_le.1 (M (A.2 s d) (B.2 r c));have k:=abs_le.1 (M (A.2 r c) (B.2 s d))
 --> i : -(10000 * 10000) ≤ dm p q * dm r s ∧ dm p q * dm r s ≤ 10000 * 10000
 --> j : -(10000 * 10000) ≤ dm p s * dm q r ∧ dm p s * dm q r ≤ 10000 * 10000
 --> k : -(10000 * 10000) ≤ dm p r * dm q s ∧ dm p r * dm q s ≤ 10000 * 10000
 have K:|4*dm p q*dm r s-dm p s*dm q r-dm p r*dm q s|≤600000000:=by rw [abs_le];/-> ⊢ -600000000 ≤ … ∧ 4 * dm p q * dm r s - dm p s * dm q r - dm p r * dm q s ≤ 600000000 -/ constructor <;> linarith only [i.1,i.2,j.1,j.2,k.1,k.2]
 rw [tm,er,mul_assoc _ (kk p q)]
 --> ⊢ (4 * dm p q * dm r s - dm p s * dm q r - dm p r * dm q s) * (pp * √(π / (ex p + ex q + (ex r + ex s))) * (kk p q * kk r s) * boys 0 ((ex p + ex q) * (ex r + ex s) / (ex p + ex q + (ex r + ex s)) * ∑ k ∈ range 3, (pc p q k - pc r s k) ^ 2)) ≤ 2e-12
 exact (le_abs_self _).trans ((M K (M (M (M P S) h) (F _ (by positivity)))).trans (by norm_num))
lemma upper (h:B.Facts):quantity< -1765.2 := by
 obtain ⟨-,-,-,-,-,-,-,-,-,-,he,hw,hE⟩:=h
 --> he : ∀ p < 240, 0 < ex p;  hw : ∀ i < 156, 0 < gw i i
 --> hE : enn + ∑ p ∈ range 240, ∑ q ∈ range 240, (dm p q + dm p q) * (ki p q / 2 - ∑ a ∈ range 97, ZZ a * att p q a) + (∑ p ∈ range 240, ∑ r ∈ range (p + 1), tw p r * ∑ q ∈ range (p + 1), tw p q * ∑ s ∈ range (r + 1), tw r s * ts p q r s) / 2 < -1765.2 ∧ (∀ p < 240, 2e-2 ≤ ex p ∧ ∀ q < 240, |dm p q| ≤ 10000) ∧ True
 have hb:∀p<240,Trial (bas p):=fun p hp=>by have:=he p hp;unfold bas;/-> p : ℕ;  hp : p < 240;  this : 0 < ex p  ⊢ Trial (gto (ex p) !₂[ce p 0, ce p 1, ce p 2] fun x => 0) -/ fun_prop
 have P {p q} (a:p<240) (b:q<240):=add_pos (he p a) (he q b)
 --> P : ∀ {p q : ℕ}, p < 240 → q < 240 → 0 < ex p + ex q
 have o:Orbitals 156 (combine 240 bas gu):=orbitals_of_gramSchmidt hb ov co gw
  (fun p a q b=>by unfold bas;rw [gto_overlap (P a b)];/-> p : ℕ;  a : p < 240;  q : ℕ;  b : q < 240  ⊢ ∏ k, qm_overlap (ex p) (!₂[ce p 0, ce p 1, ce p 2].ofLp k) 0 (ex q) (!₂[ce q 0, ce q 1, ce q 2].ofLp k) 0 = ov p q -/ simp [ov,Fin.prod_univ_three,prod_range_succ])
  (fun j _ i _=>by rw [gw];simp only [oc,sum_range]) (fun i p=>by rw [gu];try simp only [sum_range]) hw
 obtain ⟨a,b,c⟩:=occupy_spec (N:=312) o o rfl
 --> a : Trial (occupy 312 156 (combine 240 bas gu) (combine 240 bas gu))
 --> b : Pauli 156 (occupy 312 156 (combine 240 bas gu) (combine 240 bas gu))
 --> c : ∫ (x : Config 312), occupy 312 156 (combine 240 bas gu) (combine 240 bas gu) x ^ 2 = 1
 apply (regular_molecule 312 156 nuclei).groundEnergy_lt ((smoothable_pauli 156).admits a b)
 --> ⊢ (molecule 312 156 nuclei).energy (occupy 312 156 (combine 240 bas gu) (combine 240 bas gu)) < -1765.2 * ∫ (x : Config 312), occupy 312 156 (combine 240 bas gu) (combine 240 bas gu) x ^ 2
 rw [c,mul_one,←form_self,(elements_molecule 312 156 nuclei).density (P:=dm) (Q:=dm) hb o o rfl (fun _ _=>rfl) (fun _ _=>rfl),nre]
 --> ⊢ enn + ∑ p ∈ range 240, ∑ q ∈ range 240, (dm p q + dm p q) * form₁ (fun y => -(List.map (fun n => n.1 / ‖y - n.2‖) nuclei).sum) (bas p) (bas q) + (∑ p ∈ range 240, ∑ q ∈ range 240, ∑ r ∈ range 240, ∑ s ∈ range 240, ((dm p q + dm p q) * (dm r s + dm r s) - dm p s * dm q r - dm p s * dm q r) * ∫ (y : Space) (z : Space), (bas p * bas q) y * (bas r * bas s) z / ‖y - z‖) / 2 < -1765.2
 have W (p q):0≤tw p q:=by unfold tw;/-> ⊢ 0 ≤ if p = q then 1 else 2 -/ split_ifs <;> norm_num
 have Q:enn+∑p∈range 240,∑q∈range 240,(dm p q+dm p q)*(ki p q/2-∑a∈range 97,ZZ a*att p q a)+(∑p∈range 240,∑r∈range (p+1),tw p r*∑q∈range (p+1),tw p q*∑s∈range (r+1),tw r s*tm p q r s)/2< -1765.2:=by
  refine lt_of_le_of_lt (add_le_add le_rfl (div_le_div_of_nonneg_right ?_ (by norm_num))) hE.1
  --> ⊢ ∑ p ∈ range 240, … ≤ ∑ p ∈ range 240, ∑ r ∈ range (p + 1), tw p r * ∑ q ∈ range (p + 1), tw p q * ∑ s ∈ range (r + 1), tw r s * ts p q r s
  refine sum_le_sum fun p a=>sum_le_sum fun r c=>mul_le_mul_of_nonneg_left (sum_le_sum fun q b=>mul_le_mul_of_nonneg_left (sum_le_sum fun s d=>mul_le_mul_of_nonneg_left ?_ (W _ _)) (W _ _)) (W _ _)
  --> p : ℕ;  a : p ∈ range 240;  r : ℕ;  c : r ∈ range (p + 1);  q : ℕ;  b : q ∈ range (p + 1);  s : ℕ
  --> d : s ∈ range (r + 1)  ⊢ tm p q r s ≤ ts p q r s
  rw [mem_range] at a b c d
  --> a : p < 240;  c : r < p + 1;  b : q < p + 1;  d : s < r + 1
  apply scr hE.2.1 <;> omega
 refine lt_of_eq_of_lt ?_ Q
 --> ⊢ … = enn + ∑ p ∈ range 240, ∑ q ∈ range 240, (dm p q + dm p q) * (ki p q / 2 - ∑ a ∈ range 97, ZZ a * att p q a) + (∑ p ∈ range 240, ∑ r ∈ range (p + 1), tw p r * ∑ q ∈ range (p + 1), tw p q * ∑ s ∈ range (r + 1), tw r s * tm p q r s) / 2
 refine congrArg₂ (fun a b:ℝ=>enn+a+b/2) ?_ (Eq.trans ?_ (four 240))
 --> ⊢ ∑ p ∈ range 240, ∑ q ∈ range 240, (dm p q + dm p q) * form₁ (fun y => -(List.map (fun n => n.1 / ‖y - n.2‖) nuclei).sum) (bas p) (bas q) = ∑ p ∈ range 240, ∑ q ∈ range 240, (dm p q + dm p q) * (ki p q / 2 - ∑ a ∈ range 97, ZZ a * att p q a)
 all_goals refine sum_congr rfl fun p hp=>sum_congr rfl fun q hq=>?_
 --> p : ℕ;  hp : p ∈ range 240;  q : ℕ;  hq : q ∈ range 240
 --> ⊢ (dm p q + dm p q) * form₁ (fun y => -(List.map (fun n => n.1 / ‖y - n.2‖) nuclei).sum) (bas p) (bas q) = (dm p q + dm p q) * (ki p q / 2 - ∑ a ∈ range 97, ZZ a * att p q a)
 all_goals rw [mem_range] at hp hq
 --> hp : p < 240;  hq : q < 240
 · congr 1
   --> ⊢ … = ki p q / 2 - ∑ a ∈ range 97, ZZ a * att p q a
   have x:=hb p hp;have y:=hb q hq
   --> x : Trial (bas p);  y : Trial (bas q)
   simp only [nuc,sum_nucleiOf]
   --> ⊢ form₁ (fun y => -∑ x ∈ range 97, ZZ x / ‖y - !₂[XX x 0, XX x 1, XX x 2]‖) (bas p) (bas q) = …
   have A (a):∫x,ZZ a/‖x-RR a‖*(bas p x*bas q x)=ZZ a*att p q a := by
    simp_rw [div_eq_mul_one_div (ZZ a),mul_assoc];unfold bas
    --> ⊢ ∫ (x : Space), ZZ a * (1 / ‖x - RR a‖ * (gto (ex p) !₂[ce p 0, ce p 1, ce p 2] (fun x => 0) x * gto (ex q) !₂[ce q 0, ce q 1, ce q 2] (fun x => 0) x)) = ZZ a * att p q a
    rw [integral_const_mul,gto_coulomb (P hp hq)];congr 1
    --> ⊢ (2 * π / (ex p + ex q) * hermiteSum (ex p) !₂[ce p 0, ce p 1, ce p 2] (fun x => 0) (ex q) !₂[ce q 0, ce q 1, ce q 2] (fun x => 0) fun t => hermiteCoulomb 0 (ex p + ex q) t (productCentre (ex p) !₂[ce p 0, ce p 1, ce p 2] (ex q) !₂[ce q 0, ce q 1, ce q 2] - RR a)) = att p q a
    simp [hermiteSum,hermiteCoulomb_zero,att,kk,pc,productCentre,RR,sum_range_succ,prod_range_succ];ring
   rw [form₁_eq (by fun_prop) x y,sub_eq_add_neg];congr 1
   --> ⊢ ∑ k, (∫ (x : Space), pd (unit k) (bas p) x * pd (unit k) (bas q) x) / 2 = ki p q / 2
   · simp only [bas,gto_slopes (P hp hq)]
     --> ⊢ ∑ x, (∏ x_1, if x_1 = x then qm_slopes (ex p) (![ce p 0, ce p 1, ce p 2] x_1) 0 (ex q) (![ce q 0, ce q 1, ce q 2] x_1) 0 else qm_overlap (ex p) (![ce p 0, ce p 1, ce p 2] x_1) 0 (ex q) (![ce q 0, ce q 1, ce q 2] x_1) 0) / 2 = ki p q / 2
     simp [ki,Fin.sum_univ_three,Fin.prod_univ_three,sum_range_succ,prod_range_succ];ring
   --> ⊢ ∫ (x : Space), (-∑ x_1 ∈ range 97, ZZ x_1 / ‖x - !₂[XX x_1 0, XX x_1 1, XX x_1 2]‖) * (bas p x * bas q x) = -∑ a ∈ range 97, ZZ a * att p q a
   simp only [neg_mul,integral_neg,sum_mul,←A]
   --> ⊢ -∫ (a : Space), ∑ i ∈ range 97, ZZ i / ‖a - !₂[XX i 0, XX i 1, XX i 2]‖ * (bas p a * bas q a) = -∑ x ∈ range 97, ∫ (x_1 : Space), ZZ x / ‖x_1 - RR x‖ * (bas p x_1 * bas q x_1)
   rw [integral_finset_sum];/-> ⊢ -∑ i ∈ range 97, ∫ (a : Space), … = … -/ rfl
   --> ⊢ ∀ i ∈ range 97, Integrable (fun a => ZZ i / ‖a - !₂[XX i 0, XX i 1, XX i 2]‖ * (bas p a * bas q a)) volume
   intros;/-> a✝ : i✝ ∈ range 97  ⊢ Integrable (fun a => ZZ i✝ / ‖a - !₂[XX i✝ 0, XX i✝ 1, XX i✝ 2]‖ * (bas p a * bas q a)) volume -/ fun_prop
 --> hp : p < 240;  hq : q < 240
 --> ⊢ ∑ r ∈ range 240, ∑ s ∈ range 240, ((dm p q + dm p q) * (dm r s + dm r s) - dm p s * dm q r - dm p s * dm q r) * ∫ (y : Space) (z : Space), (bas p * bas q) y * (bas r * bas s) z / ‖y - z‖ = ∑ r ∈ range 240, ∑ s ∈ range 240, ((dm p q + dm p q) * (dm r s + dm r s) - dm p s * dm q r - dm p s * dm q r) * er p q r s
 refine sum_congr rfl fun r hr=>sum_congr rfl fun s hs=>?_
 --> r : ℕ;  hr : r ∈ range 240;  s : ℕ;  hs : s ∈ range 240
 --> ⊢ ((dm p q + dm p q) * (dm r s + dm r s) - dm p s * dm q r - dm p s * dm q r) * ∫ (y : Space) (z : Space), (bas p * bas q) y * (bas r * bas s) z / ‖y - z‖ = ((dm p q + dm p q) * (dm r s + dm r s) - dm p s * dm q r - dm p s * dm q r) * er p q r s
 congr 1;simp only [Pi.mul_apply,bas]
 --> ⊢ ∫ (y : Space) (z : Space), gto (ex p) !₂[ce p 0, ce p 1, ce p 2] (fun x => 0) y * gto (ex q) !₂[ce q 0, ce q 1, ce q 2] (fun x => 0) y * (gto (ex r) !₂[ce r 0, ce r 1, ce r 2] (fun x => 0) z * gto (ex s) !₂[ce s 0, ce s 1, ce s 2] (fun x => 0) z) / ‖y - z‖ = er p q r s
 rw [gto_repulsion (P hp hq) (P (mem_range.1 hr) (mem_range.1 hs))]
 simp [hermiteSum,hermiteCoulomb_zero,er,pp,kk,pc,productCentre,sum_range_succ,prod_range_succ];simp only [div_eq_mul_inv,mul_inv];ring
end
end

-- Module G
section
open QM Numerics Finset Real
noncomputable section
set_option maxHeartbeats 400000
set_option maxHeartbeats 4000000 in
lemma ipx:∀a<97,∀k:Fin 3,(ip a k:ℝ)=1000*RR a k+65536 := by
 intro a ha k;/-> a : ℕ;  ha : a < 97;  k : Fin 3 -/ interval_cases a <;> fin_cases k <;> simp only [RR,ip,XX,↓reduceIte,Nat.reduceEqDiff] <;> norm_num
lemma ipb:∀a<97,∀k:Fin 3,20000 ≤ ip a k ∧ ip a k≤110000 := by decide +kernel
lemma big (n:ℕ) (x:ℝ) (h:n*1000≤x):min n (⌊x⌋₊/1000)=n:=min_eq_left ((Nat.le_div_iff_mul_le (by norm_num)).2 (Nat.le_floor (by push_cast;/-> ⊢ ↑n * 1000 ≤ x -/ exact h)))
def bin (r:ℝ):ℕ:=min 100000 (⌊1000000*r^2⌋₊/1000)
def tot (s:ℕ) (p:Space):=∑a∈range 97,(dn (s+ty a) (bin ‖p-RR a‖)+un (s+ty a) (bin ‖p-RR a‖))
def Ins (x h:ℕ) (p:ℝ):Prop:=x≤1000*p+65536 ∧ 1000*p+65536≤x+h
lemma nf {x h c:ℕ} {p r:ℝ} (H:Ins x h p) (e:(c:ℝ)=1000*r+65536):(near x h c:ℝ)≤1000000*(p-r)^2 ∧ 1000000*(p-r)^2≤far x h c := by
 obtain ⟨a,b⟩:=H
 --> a : ↑x ≤ 1000 * p + 65536;  b : 1000 * p + 65536 ≤ ↑x + ↑h
 have S (a b:ℕ):((a-b:ℕ):ℝ)=max ((a:ℝ)-b) 0:=by rcases le_total a b with h|h <;> simp [h]
 rw [show 1000000*(p-r)^2=|1000*(p-r)|^2 by rw [sq_abs];/-> ⊢ 1000000 * (p - r) ^ 2 = (1000 * (p - r)) ^ 2 -/ ring]
 --> ⊢ ↑(near x h c) ≤ |1000 * (p - r)| ^ 2 ∧ |1000 * (p - r)| ^ 2 ≤ ↑(far x h c)
 simp only [near,far,Nat.cast_pow]
 --> ⊢ ↑(x - c + (c - (x + h))) ^ 2 ≤ |1000 * (p - r)| ^ 2 ∧ |1000 * (p - r)| ^ 2 ≤ ↑(max (x + h - c) (c - x)) ^ 2
 constructor <;> apply pow_le_pow_left₀ (by positivity) <;> simp only [Nat.cast_add,Nat.cast_max,S] <;> simp only [abs_eq_max_neg,max_def] <;> split_ifs <;> linarith
attribute [local irreducible] bin ip RR cell tot near far Ins
set_option cleanup.letToHave false in
lemma grid (H:B.Facts) (s m) (hs:s≤6) (T:tree 17 s m 0 0 0=0) (O:m≤∑a∈range 97,(dn (s+ty a) 100000+un (s+ty a) 100000)) (p):m≤tot s p := by
 obtain ⟨-,ht,-,hm,-⟩:=H
 --> ht : ∀ a < 97, ty a < 6 ∧ ZZ a = zz (ty a)
 --> hm : ∀ t < 12, ∀ k < 100000, dn t (k + 1) ≤ dn t k ∧ un t k ≤ un t (k + 1)
 have M (t) (h:t<12) (i j) (l:i≤j):j≤100000→dn t j≤dn t i ∧ un t i≤un t j:=by
  induction j,l using Nat.le_induction with
  --> ⊢ i ≤ 100000 → dn t i ≤ dn t i ∧ un t i ≤ un t i
  | base=>simp
  --> ih : j ≤ 100000 → dn t j ≤ dn t i ∧ un t i ≤ un t j
  --> ⊢ j + 1 ≤ 100000 → dn t (j + 1) ≤ dn t i ∧ un t i ≤ un t (j + 1)
  | succ j _ ih=>intro g;have:=hm t h j (by omega);/-> g : j + 1 ≤ 100000;  this : dn t (j + 1) ≤ dn t j ∧ un t j ≤ un t (j + 1) -/ omega
 have C {x y z h} (a:Ins x h (p 0)) (b:Ins y h (p 1)) (c:Ins z h (p 2)):cell s x y z h≤tot s p:=by
  unfold cell tot bin
  --> ⊢ ∑ a ∈ range 97, (dn (s + ty a) (min 100000 ((far x h (ip a 0) + far y h (ip a 1) + far z h (ip a 2)) / 1000)) + un (s + ty a) (min 100000 ((near x h (ip a 0) + near y h (ip a 1) + near z h (ip a 2)) / 1000))) ≤ ∑ a ∈ range 97, (dn (s + ty a) (min 100000 (⌊1000000 * ‖p - RR a‖ ^ 2⌋₊ / 1000)) + un (s + ty a) (min 100000 (⌊1000000 * ‖p - RR a‖ ^ 2⌋₊ / 1000)))
  refine sum_le_sum fun i hi=>?_
  --> i : ℕ;  hi : i ∈ range 97
  --> ⊢ dn (s + ty i) (min 100000 ((far x h (ip i 0) + far y h (ip i 1) + far z h (ip i 2)) / 1000)) + un (s + ty i) (min 100000 ((near x h (ip i 0) + near y h (ip i 1) + near z h (ip i 2)) / 1000)) ≤ dn (s + ty i) (min 100000 (⌊1000000 * ‖p - RR i‖ ^ 2⌋₊ / 1000)) + un (s + ty i) (min 100000 (⌊1000000 * ‖p - RR i‖ ^ 2⌋₊ / 1000))
  rw [mem_range] at hi
  --> hi : i < 97
  have a:=nf (c:=ip i 0) a (ipx i hi 0);have b:=nf (c:=ip i 1) b (ipx i hi 1);have c:=nf (c:=ip i 2) c (ipx i hi 2)
  --> a : ↑(near x h (ip i 0)) ≤ 1000000 * (p.ofLp 0 - (RR i).ofLp 0) ^ 2 ∧ 1000000 * (p.ofLp 0 - (RR i).ofLp 0) ^ 2 ≤ ↑(far x h (ip i 0))
  --> b : ↑(near y h (ip i 1)) ≤ 1000000 * (p.ofLp 1 - (RR i).ofLp 1) ^ 2 ∧ 1000000 * (p.ofLp 1 - (RR i).ofLp 1) ^ 2 ≤ ↑(far y h (ip i 1))
  --> c : ↑(near z h (ip i 2)) ≤ 1000000 * (p.ofLp 2 - (RR i).ofLp 2) ^ 2 ∧ 1000000 * (p.ofLp 2 - (RR i).ofLp 2) ^ 2 ≤ ↑(far z h (ip i 2))
  have e:=EuclideanSpace.norm_sq_eq (p-RR i)
  --> e : ‖p - RR i‖ ^ 2 = ∑ i_1, ‖(p - RR i).ofLp i_1‖ ^ 2
  simp only [Fin.sum_univ_three,PiLp.sub_apply,norm_eq_abs,sq_abs] at e
  --> e : ‖p - RR i‖ ^ 2 = (p.ofLp 0 - (RR i).ofLp 0) ^ 2 + (p.ofLp 1 - (RR i).ofLp 1) ^ 2 + (p.ofLp 2 - (RR i).ofLp 2) ^ 2
  have t:s+ty i<12:=by have:=(ht i hi).1;/-> this : ty i < 6 -/ omega
  refine add_le_add (M _ t _ _ ?_ (min_le_left _ _)).1 (M _ t _ _ ?_ (min_le_left _ _)).2
  --> ⊢ min 100000 … ≤ min 100000 ((far x h (ip i 0) + far y h (ip i 1) + far z h (ip i 2)) / 1000)
  all_goals refine min_le_min le_rfl (Nat.div_le_div_right ?_)
  --> ⊢ ⌊1000000 * ‖p - RR i‖ ^ 2⌋₊ ≤ far x h (ip i 0) + far y h (ip i 1) + far z h (ip i 2)
  · apply Nat.floor_le_of_le;push_cast;/-> ⊢ 1000000 * ‖p - RR i‖ ^ 2 ≤ ↑(far x h (ip i 0)) + ↑(far y h (ip i 1)) + ↑(far z h (ip i 2)) -/ linarith [a.2,b.2,c.2]
  --> ⊢ near x h (ip i 0) + near y h (ip i 1) + near z h (ip i 2) ≤ ⌊1000000 * ‖p - RR i‖ ^ 2⌋₊
  · apply Nat.le_floor;push_cast;/-> ⊢ ↑(near x h (ip i 0)) + ↑(near y h (ip i 1)) + ↑(near z h (ip i 2)) ≤ 1000000 * ‖p - RR i‖ ^ 2 -/ linarith [a.1,b.1,c.1]
 have S {x n r} (h:Ins x (2^(n+1)) r):∃i<2,Ins (x+i*2^n) (2^n) r:=by
  unfold Ins at *;push_cast at h ⊢;rw [pow_succ] at h
  --> C : ∀ {x y z h : ℕ}, ↑x ≤ 1000 * p.ofLp 0 + 65536 ∧ 1000 * p.ofLp 0 + 65536 ≤ ↑x + ↑h → ↑y ≤ 1000 * p.ofLp 1 + 65536 ∧ 1000 * p.ofLp 1 + 65536 ≤ ↑y + ↑h → ↑z ≤ 1000 * p.ofLp 2 + 65536 ∧ 1000 * p.ofLp 2 + 65536 ≤ ↑z + ↑h → cell s x y z h ≤ tot s p
  --> h : ↑x ≤ 1000 * r + 65536 ∧ 1000 * r + 65536 ≤ ↑x + 2 ^ n * 2
  --> ⊢ ∃ i < 2, ↑x + ↑i * 2 ^ n ≤ 1000 * r + 65536 ∧ 1000 * r + 65536 ≤ ↑x + ↑i * 2 ^ n + 2 ^ n
  by_cases g:1000*r+65536≤x+2^n
  --> g : 1000 * r + 65536 ≤ ↑x + 2 ^ n
  · exact ⟨0,by omega,by simpa using h.1,by simpa using g⟩
  --> g : ¬1000 * r + 65536 ≤ ↑x + 2 ^ n
  · refine ⟨1,by omega,?_,?_⟩ <;> push_cast <;> linarith [h.2]
 have K (n):∀x y z,tree n s m x y z=0→Ins x (2^n) (p 0)→Ins y (2^n) (p 1)→Ins z (2^n) (p 2)→m≤tot s p:=by
  induction n with
  | zero=>
   --> ⊢ ∀ (x y z : ℕ), tree 0 s m x y z = 0 → Ins x (2 ^ 0) (p.ofLp 0) → Ins y (2 ^ 0) (p.ofLp 1) → Ins z (2 ^ 0) (p.ofLp 2) → m ≤ tot s p
   intro x y z t a b c;refine le_trans ?_ (C a b c);rw [tree] at t;/-> x y z : ℕ;  t : (if m ≤ cell s x y z (2 ^ 0) then 0 else if 0 = 0 then 1 else ∑ i ∈ range 2, ∑ j ∈ range 2, ∑ k ∈ range 2, tree (0 - 1) s m (x + i * 2 ^ (0 - 1)) (y + j * 2 ^ (0 - 1)) (z + k * 2 ^ (0 - 1))) = 0;  a : Ins x (2 ^ 0) (p.ofLp 0);  b : Ins y (2 ^ 0) (p.ofLp 1);  c : Ins z (2 ^ 0) (p.ofLp 2)  ⊢ m ≤ cell s x y z (2 ^ 0) -/ simpa using t
  | succ n ih=>
   --> ih : ∀ (x y z : ℕ), tree n s m x y z = 0 → Ins x (2 ^ n) (p.ofLp 0) → Ins y (2 ^ n) (p.ofLp 1) → Ins z (2 ^ n) (p.ofLp 2) → m ≤ tot s p
   --> ⊢ ∀ (x y z : ℕ), tree (n + 1) s m x y z = 0 → Ins x (2 ^ (n + 1)) (p.ofLp 0) → Ins y (2 ^ (n + 1)) (p.ofLp 1) → Ins z (2 ^ (n + 1)) (p.ofLp 2) → m ≤ tot s p
   intro x y z t a b c
   --> x y z : ℕ;  t : tree (n + 1) s m x y z = 0;  a : Ins x (2 ^ (n + 1)) (p.ofLp 0)
   --> b : Ins y (2 ^ (n + 1)) (p.ofLp 1);  c : Ins z (2 ^ (n + 1)) (p.ofLp 2)
   by_cases g:m≤cell s x y z (2^(n+1))
   --> g : m ≤ cell s x y z (2 ^ (n + 1))
   · exact g.trans (C a b c)
   --> g : ¬m ≤ cell s x y z (2 ^ (n + 1))
   rw [tree] at t;simp [g] at t
   --> t : ∀ i ≤ 1, ∀ i_1 ≤ 1, ∀ i_2 ≤ 1, tree n s m (x + i * 2 ^ n) (y + i_1 * 2 ^ n) (z + i_2 * 2 ^ n) = 0
   obtain ⟨i,_,a⟩:=S a;obtain ⟨j,_,b⟩:=S b;obtain ⟨k,_,c⟩:=S c
   --> i : ℕ;  left✝² : i < 2;  a : Ins (x + i * 2 ^ n) (2 ^ n) (p.ofLp 0);  j : ℕ;  left✝¹ : j < 2
   --> b : Ins (y + j * 2 ^ n) (2 ^ n) (p.ofLp 1);  k : ℕ;  left✝ : k < 2
   --> c : Ins (z + k * 2 ^ n) (2 ^ n) (p.ofLp 2)
   refine ih _ _ _ ?_ a b c
   --> ⊢ tree n s m (x + i * 2 ^ n) (y + j * 2 ^ n) (z + k * 2 ^ n) = 0
   first | exact t i (by omega) j (by omega) k (by omega) | (interval_cases i <;> interval_cases j <;> interval_cases k <;> simp [t])
 by_cases g:∀k,Ins 0 (2^17) (p k)
 --> g : ∀ (k : Fin 3), Ins 0 (2 ^ 17) (p.ofLp k)
 · exact K 17 0 0 0 T (g 0) (g 1) (g 2)
 --> g : ¬∀ (k : Fin 3), Ins 0 (2 ^ 17) (p.ofLp k)
 obtain ⟨k,g⟩:=not_forall.1 g
 --> k : Fin 3;  g : ¬Ins 0 (2 ^ 17) (p.ofLp k)
 unfold tot
 --> ⊢ m ≤ ∑ a ∈ range 97, (dn (s + ty a) (bin ‖p - RR a‖) + un (s + ty a) (bin ‖p - RR a‖))
 refine O.trans (sum_le_sum fun a ha=>?_)
 --> a : ℕ;  ha : a ∈ range 97
 --> ⊢ dn (s + ty a) 100000 + un (s + ty a) 100000 ≤ dn (s + ty a) (bin ‖p - RR a‖) + un (s + ty a) (bin ‖p - RR a‖)
 rw [mem_range] at ha
 --> ha : a < 97
 have r:10≤‖p-RR a‖:=by
  by_contra l;apply g
  --> l : ¬10 ≤ ‖p - RR a‖  ⊢ Ins 0 (2 ^ 17) (p.ofLp k)
  have u:=abs_le.1 (show |p k-RR a k|≤_ from PiLp.norm_apply_le (p-RR a) k)
  --> u : -‖p - RR a‖ ≤ p.ofLp k - (RR a).ofLp k ∧ p.ofLp k - (RR a).ofLp k ≤ ‖p - RR a‖
  have v:(20000:ℝ) ≤ ip a k ∧ (ip a k:ℝ)≤110000:=by exact_mod_cast ipb a ha k
  unfold Ins;/-> ⊢ ↑0 ≤ 1000 * p.ofLp k + 65536 ∧ 1000 * p.ofLp k + 65536 ≤ ↑0 + ↑(2 ^ 17) -/ constructor <;> push_cast <;> linarith [u.1,u.2,v.1,v.2,ipx a ha k]
 have Y:bin ‖p-RR a‖=100000:=by unfold bin;/-> ⊢ min 100000 (⌊1000000 * ‖p - RR a‖ ^ 2⌋₊ / 1000) = 100000 -/ exact big _ _ (by push_cast;/-> ⊢ 100000 * 1000 ≤ 1000000 * ‖p - RR a‖ ^ 2 -/ nlinarith only [r])
 rw [Y]
def FF (t:ℕ) (r:ℝ):=nu t r/r+am t^2*ee t r*(2*bb t^2*r^2)-am t^2*ee t r*(3*bb t+yy t^2/8)+∑k∈range 2,qq t k*softCoulomb (mu t k) r
lemma sce (m r):sc m r=softCoulomb m r:=(softCoulomb_eq_boys m r).symm
lemma radialB (H:B.Facts) (t) (ht:t<6) (r:ℝ) (hr:0<r):tb t (bin r)≤FF t r ∧ tb (6+t) (bin r)≤ -(am t^2*ee t r) := by
 obtain ⟨-,-,a,-,L,T,-⟩:=H
 --> a : ∀ t < 6, 0 < bb t ∧ 0 < yy t ∧ 0 ≤ nu t (rt 1) ∧ ∀ k < 2, 0 ≤ qq t k ∧ 0 < vv t k
 --> L : ∀ t < 6, ∀ k < 100000, tb t k ≤ lo t (rt k) (rt (k + 1)) ∧ tb (6 + t) k ≤ -(am t ^ 2 * ee t (rt k))
 --> T : ∀ t < 6, zz t - 1e-5 ≤ ∑ k ∈ range 2, qq t k * erf (mu t k * 10) ∧ tb t 100000 ≤ -1e-5 - am t ^ 2 * ee t 10 * (3 * bb t + yy t ^ 2 / 8) ∧ tb (6 + t) 100000 ≤ -(am t ^ 2 * ee t 10)
 obtain ⟨b,y,n,q⟩:=a t ht
 --> b : 0 < bb t;  y : 0 < yy t;  n : 0 ≤ nu t (rt 1);  q : ∀ k < 2, 0 ≤ qq t k ∧ 0 < vv t k
 have ep (r):0≤ee t r:=(exp_pos _).le
 have em {l h:ℝ} (a:0≤l) (c:l≤h):ee t h≤ee t l:=by unfold ee;/-> ⊢ rexp (-(2 * bb t * h ^ 2)) ≤ rexp (-(2 * bb t * l ^ 2)) -/ gcongr
 have mp (k):0≤ mu t k:=by unfold mu;/-> ⊢ 0 ≤ 1 / √(ww + vv t k) -/ positivity
 have e:⌊1000000*r^2⌋₊/1000=⌊1000*r^2⌋₊:=by rw [←Nat.floor_div_natCast];congr 1;push_cast;/-> ⊢ 1000000 * r ^ 2 / 1000 = 1000 * r ^ 2 -/ ring
 rw [bin,e]
 --> ⊢ tb t (min 100000 ⌊1000 * r ^ 2⌋₊) ≤ FF t r ∧ tb (6 + t) (min 100000 ⌊1000 * r ^ 2⌋₊) ≤ -(am t ^ 2 * ee t r)
 have l:=Nat.floor_le (show 0≤1000*r^2 by positivity);have u:=Nat.lt_floor_add_one (1000*r^2)
 --> l : ↑⌊1000 * r ^ 2⌋₊ ≤ 1000 * r ^ 2;  u : 1000 * r ^ 2 < ↑⌊1000 * r ^ 2⌋₊ + 1
 generalize ⌊1000*r^2⌋₊=k at l u ⊢
 --> k : ℕ;  l : ↑k ≤ 1000 * r ^ 2;  u : 1000 * r ^ 2 < ↑k + 1
 --> ⊢ tb t (min 100000 k) ≤ FF t r ∧ tb (6 + t) (min 100000 k) ≤ -(am t ^ 2 * ee t r)
 have e0:=ep r
 --> e0 : 0 ≤ ee t r
 rcases lt_or_ge k 100000 with g|g
 --> g : k < 100000
 · rw [min_eq_right g.le]
   --> ⊢ tb t k ≤ FF t r ∧ tb (6 + t) k ≤ -(am t ^ 2 * ee t r)
   have l0:0≤rt k:=sqrt_nonneg _
   have l:rt k≤r:=sqrt_le_iff.2 ⟨hr.le,by linarith⟩
   have u:r≤rt (k+1):=le_sqrt_of_sq_le (by push_cast;/-> ⊢ r ^ 2 ≤ (↑k + 1) / 1000 -/ linarith)
   have E:=em l0 l;have E':=em hr.le u
   --> E : ee t r ≤ ee t (rt k);  E' : ee t (rt (k + 1)) ≤ ee t r
   refine ⟨(L t ht k g).1.trans ?_,(L t ht k g).2.trans (by gcongr)⟩
   --> ⊢ lo t (rt k) (rt (k + 1)) ≤ FF t r
   refine add_le_add (sub_le_sub (add_le_add ?_ (by gcongr)) (by gcongr)) (sum_le_sum fun j hj=>mul_le_mul_of_nonneg_left ?_ (q j (mem_range.1 hj)).1)
   --> ⊢ (if 0 ≤ nu t (rt (k + 1)) then nu t (rt (k + 1)) / rt (k + 1) else nu t (rt (k + 1)) / rt k) ≤ nu t r / r
   · refine le_trans ?_ (show nu t (rt (k+1))/r≤_ by unfold nu;/-> ⊢ (am t ^ 2 * yy t * ee t (rt (k + 1)) - zz t) / r ≤ (am t ^ 2 * yy t * ee t r - zz t) / r -/ gcongr)
     --> ⊢ … ≤ nu t (rt (k + 1)) / r
     split_ifs with c
     --> c : 0 ≤ nu t (rt (k + 1))  ⊢ nu t (rt (k + 1)) / rt (k + 1) ≤ nu t (rt (k + 1)) / r
     · gcongr
     --> c : ¬0 ≤ nu t (rt (k + 1))  ⊢ nu t (rt (k + 1)) / rt k ≤ nu t (rt (k + 1)) / r
     have:0<k:=Nat.pos_of_ne_zero (by rintro rfl;/-> l✝ : ↑0 ≤ 1000 * r ^ 2;  u✝ : 1000 * r ^ 2 < ↑0 + 1;  g : 0 < 100000;  l0 : 0 ≤ rt 0;  l : rt 0 ≤ r;  u : r ≤ rt (0 + 1);  E : ee t r ≤ ee t (rt 0);  E' : ee t (rt (0 + 1)) ≤ ee t r;  c : ¬0 ≤ nu t (rt (0 + 1))  ⊢ False -/ exact c n)
     have:0<rt k:=by unfold rt;/-> ⊢ 0 < √(↑k / 1000) -/ positivity
     exact mul_le_mul_of_nonpos_left (inv_anti₀ this l) (not_le.1 c).le
   --> j : ℕ;  hj : j ∈ range 2  ⊢ sc (mu t j) (rt (k + 1)) ≤ softCoulomb (mu t j) r
   rw [sce];unfold softCoulomb
   --> ⊢ 2 / √π * ∫ (t : ℝ) in 0..mu t j, rexp (-t ^ 2 * rt (k + 1) ^ 2) ≤ 2 / √π * ∫ (t : ℝ) in 0..mu t j, rexp (-t ^ 2 * r ^ 2)
   refine mul_le_mul_of_nonneg_left (intervalIntegral.integral_mono (mp j) (Continuous.intervalIntegrable (by fun_prop) _ _) (Continuous.intervalIntegrable (by fun_prop) _ _) fun x=>?_) (by positivity)
   --> x : ℝ  ⊢ rexp (-x ^ 2 * rt (k + 1) ^ 2) ≤ rexp (-x ^ 2 * r ^ 2)
   simp only [neg_mul];/-> ⊢ rexp (-(x ^ 2 * rt (k + 1) ^ 2)) ≤ rexp (-(x ^ 2 * r ^ 2)) -/ gcongr
 --> g : 100000 ≤ k
 rw [min_eq_left g]
 --> ⊢ tb t 100000 ≤ FF t r ∧ tb (6 + t) 100000 ≤ -(am t ^ 2 * ee t r)
 have g:(100000:ℝ)≤k:=by exact_mod_cast g
 have R:10≤r:=by nlinarith
 have E:=em (by norm_num) R
 --> E : ee t r ≤ ee t 10
 obtain ⟨A,B,C⟩:=T t ht
 --> A : zz t - 1e-5 ≤ ∑ k ∈ range 2, qq t k * erf (mu t k * 10)
 --> B : tb t 100000 ≤ -1e-5 - am t ^ 2 * ee t 10 * (3 * bb t + yy t ^ 2 / 8)
 --> C : tb (6 + t) 100000 ≤ -(am t ^ 2 * ee t 10)
 refine ⟨B.trans ?_,C.trans (by gcongr)⟩
 --> ⊢ -1e-5 - am t ^ 2 * ee t 10 * (3 * bb t + yy t ^ 2 / 8) ≤ FF t r
 have a:am t^2*ee t r*(3*bb t+yy t^2/8)≤am t^2*ee t 10*(3*bb t+yy t^2/8):=by gcongr
 have c:0≤am t^2*ee t r*(2*bb t^2*r^2):=by positivity
 have d:0≤am t^2*yy t*ee t r:=by positivity
 have f:∑k∈range 2,qq t k*erf (mu t k*10)≤(∑k∈range 2,qq t k*softCoulomb (mu t k) r)*r:=by
  rw [sum_mul];refine sum_le_sum fun j hj=>?_
  --> j : ℕ;  hj : j ∈ range 2  ⊢ qq t j * erf (mu t j * 10) ≤ qq t j * softCoulomb (mu t j) r * r
  rw [softCoulomb_eq_erf _ hr.ne',mul_assoc,div_mul_cancel₀ _ hr.ne']
  --> ⊢ qq t j * erf (mu t j * 10) ≤ qq t j * erf (mu t j * r)
  have:=mp j
  --> this : 0 ≤ mu t j
  refine mul_le_mul_of_nonneg_left (mul_le_mul_of_nonneg_left ?_ (by positivity)) (q j (mem_range.1 hj)).1
  --> ⊢ ∫ (t : ℝ) in 0..mu t j * 10, rexp (-t ^ 2) ≤ ∫ (t : ℝ) in 0..mu t j * r, rexp (-t ^ 2)
  exact intervalIntegral.integral_mono_interval le_rfl (by positivity) (by gcongr) (.of_forall fun _=>(exp_pos _).le) (Continuous.intervalIntegrable (by fun_prop) _ _)
 have: -0.00001-∑k∈range 2,qq t k*softCoulomb (mu t k) r≤nu t r/r:=by rw [le_div_iff₀ hr,nu];/-> ⊢ (-1e-5 - ∑ k ∈ range 2, qq t k * softCoulomb (mu t k) r) * r ≤ am t ^ 2 * yy t * ee t r - zz t -/ linarith
 unfold FF;/-> ⊢ … ≤ nu t r / r + am t ^ 2 * ee t r * (2 * bb t ^ 2 * r ^ 2) - am t ^ 2 * ee t r * (3 * bb t + yy t ^ 2 / 8) + ∑ k ∈ range 2, qq t k * softCoulomb (mu t k) r -/ linarith
lemma pointB (H:B.Facts):∀ᵐp:Space,-1.235≤∑a∈range 97,FF (ty a) ‖p-RR a‖ ∧ ∑a∈range 97,am (ty a)^2*ee (ty a) ‖p-RR a‖≤1 := by
 have ⟨_,t,_,_,_,_,O,A,B,_⟩:=H
 --> left✝⁴ : 0 < ww;  t : ∀ a < 97, ty a < 6 ∧ ZZ a = zz (ty a)
 --> left✝³ : ∀ t < 6, 0 < bb t ∧ 0 < yy t ∧ 0 ≤ nu t (rt 1) ∧ ∀ k < 2, 0 ≤ qq t k ∧ 0 < vv t k
 --> left✝² : ∀ t < 12, ∀ k < 100000, dn t (k + 1) ≤ dn t k ∧ un t k ≤ un t (k + 1)
 --> left✝¹ : ∀ t < 6, ∀ k < 100000, tb t k ≤ lo t (rt k) (rt (k + 1)) ∧ tb (6 + t) k ≤ -(am t ^ 2 * ee t (rt k))
 --> left✝ : ∀ t < 6, zz t - 1e-5 ≤ ∑ k ∈ range 2, qq t k * erf (mu t k * 10) ∧ tb t 100000 ≤ -1e-5 - am t ^ 2 * ee t 10 * (3 * bb t + yy t ^ 2 / 8) ∧ tb (6 + t) 100000 ≤ -(am t ^ 2 * ee t 10)
 --> O : ∀ s < 2, 9699000000 ≤ ∑ a ∈ range 97, (dn (6 * s + ty a) 100000 + un (6 * s + ty a) 100000)
 --> A : tree 17 6 9699000000 0 0 0 = 0;  B : tree 17 0 9698765000 0 0 0 = 0
 filter_upwards [ae_all_iff.2 fun a=>volume.ae_ne (RR a)] with p hp
 --> p : Space;  hp : ∀ (i : ℕ), p ≠ RR i
 have R (a) (h:a∈range 97):=radialB H _ (t a (mem_range.1 h)).1 _ (norm_pos_iff.2 (sub_ne_zero.2 (hp a)))
 --> R : ∀ a ∈ range 97, tb (ty a) (bin ‖p - RR a‖) ≤ FF (ty a) ‖p - RR a‖ ∧ tb (6 + ty a) (bin ‖p - RR a‖) ≤ -(am (ty a) ^ 2 * ee (ty a) ‖p - RR a‖)
 have E (s):∑a∈range 97,tb (s+ty a) (bin ‖p-RR a‖)=(tot s p:ℝ)/1000000-9700:=by
  simp only [tb,tot,sum_sub_distrib,←sum_div,Nat.cast_sum,Nat.cast_add,sub_right_inj];/-> ⊢ ∑ x ∈ range 97, 100 = 9700 -/ norm_num
 have a:=(Nat.cast_le (α:=ℝ)).2 (grid H 6 _ le_rfl A (O 1 (by omega)) p)
 --> a : ↑9699000000 ≤ ↑(tot 6 p)
 have b:=(Nat.cast_le (α:=ℝ)).2 (grid H 0 _ (by omega) B (le_trans (by norm_num) (O 0 (by omega))) p)
 --> b : ↑9698765000 ≤ ↑(tot 0 p)
 have c:=sum_le_sum fun a h=>(R a h).1
 --> c : ∑ i ∈ range 97, tb (ty i) (bin ‖p - RR i‖) ≤ ∑ i ∈ range 97, FF (ty i) ‖p - RR i‖
 have d:=sum_le_sum fun a h=>(R a h).2
 --> d : ∑ i ∈ range 97, tb (6 + ty i) (bin ‖p - RR i‖) ≤ ∑ i ∈ range 97, -(am (ty i) ^ 2 * ee (ty i) ‖p - RR i‖)
 have e:=E 0;simp only [zero_add] at e
 --> e : ∑ x ∈ range 97, tb (ty x) (bin ‖p - RR x‖) = ↑(tot 0 p) / 1000000 - 9700
 rw [E,sum_neg_distrib] at d;push_cast at a b
 --> a : 9699000000 ≤ ↑(tot 6 p);  b : 9698765000 ≤ ↑(tot 0 p)
 --> d : ↑(tot 6 p) / 1000000 - 9700 ≤ -∑ x ∈ range 97, am (ty x) ^ 2 * ee (ty x) ‖p - RR x‖
 constructor <;> linarith only [a,b,c,d,e]
end
end

-- Module L
section
open QM Numerics Finset Real
noncomputable section
set_option maxHeartbeats 1000000
lemma mom {y:ℝ} (h:0<y) (n:ℕ):∫x:Space,‖x‖^n*exp (-(y*‖x‖))=4*π*(n+2).factorial/y^(n+3) := by
 rw [integral_fun_norm_addHaar volume (fun r=>r^n*exp (-(y*r)))]
 --> ⊢ Module.finrank ℝ Space • volume.real (Metric.ball 0 1) • ∫ (y_1 : ℝ) in Set.Ioi 0, y_1 ^ (Module.finrank ℝ Space - 1) • (y_1 ^ n * rexp (-(y * y_1))) = …
 have:=integral_rpow_mul_exp_neg_mul_Ioi (a:=(n+2:ℕ)+1) (by positivity) h
 --> this : ∫ (t : ℝ) in Set.Ioi 0, t ^ (↑(n + 2) + 1 - 1) * rexp (-(y * t)) = (1 / y) ^ (↑(n + 2) + 1) * Gamma (↑(n + 2) + 1)
 rw [Gamma_nat_eq_factorial,add_sub_cancel_right,←Nat.cast_succ] at this
 --> this : ∫ (t : ℝ) in Set.Ioi 0, t ^ ↑(n + 2) * rexp (-(y * t)) = (1 / y) ^ ↑(n + 2).succ * ↑(n + 2).factorial
 simp only [rpow_natCast] at this
 --> this : ∫ (t : ℝ) in Set.Ioi 0, t ^ (n + 2) * rexp (-(y * t)) = (1 / y) ^ (n + 2).succ * ↑(n + 2).factorial
 have e (r:ℝ):r^2*(r^n*exp (-(y*r)))=r^(n+2)*exp (-(y*r)):=by ring
 simp [e,this,Measure.real,EuclideanSpace.volume_ball_fin_three]
 --> ⊢ 3 * ((ENNReal.ofReal (π * 4 / 3)).toReal * ((y ^ (n + 2 + 1))⁻¹ * ↑(n + 2).factorial)) = …
 rw [ENNReal.toReal_ofReal (by positivity)];/-> ⊢ 3 * (π * 4 / 3 * ((y ^ (n + 2 + 1))⁻¹ * ↑(n + 2).factorial)) = 4 * π * ↑(n + 2).factorial / y ^ (n + 3) -/ ring
abbrev chi (t:ℕ) (c:Space):=gto (bb t) c (fun _=>0)
lemma chis (t c x):chi t c x^2=ee t ‖x-c‖:=by
 simp [chi,gto,ee];rw [←exp_nat_mul];congr 1;push_cast;/-> ⊢ 2 * -(bb t * ‖x - c‖ ^ 2) = -(2 * bb t * ‖x - c‖ ^ 2) -/ ring
def orb (t:ℕ) (c x:Space):=exp (-yy t*‖x-c‖)*chi t c x
lemma orbn (t c) (b:0<bb t) (y:0<yy t):∫x,orb t c x^2≤nr t:=by
 have Y:0<2*yy t:=by positivity
 let f (n:ℕ) (x:Space):=‖x‖^n*exp (-(2*yy t*‖x‖))
 have I (n):Integrable (f n):=.of_integral_ne_zero (by rw [mom Y];/-> n : ℕ  ⊢ 4 * π * ↑(n + 2).factorial / (2 * yy t) ^ (n + 3) ≠ 0 -/ positivity)
 simp only [orb,mul_pow,chis]
 --> ⊢ ∫ (x : Space), rexp (-yy t * ‖x - c‖) ^ 2 * ee t ‖x - c‖ ≤ nr t
 rw [integral_sub_right_eq_self (fun x:Space=>exp (-yy t*‖x‖)^2*ee t ‖x‖)]
 --> ⊢ ∫ (x : Space), rexp (-yy t * ‖x‖) ^ 2 * ee t ‖x‖ ∂volume ≤ nr t
 unfold nr;apply le_min;swap
 --> ⊢ … ≤ rexp (0.72 * bb t) * (8 * π / (2 * yy t + 2.4 * bb t) ^ 3)
 · have Z:0<2*yy t+2.4*bb t:=by positivity
   have K:=mom Z 0
   --> K : ∫ (x : Space), ‖x‖ ^ 0 * rexp (-((2 * yy t + 2.4 * bb t) * ‖x‖)) = 4 * π * ↑(0 + 2).factorial / (2 * yy t + 2.4 * bb t) ^ (0 + 3)
   refine (integral_mono_of_nonneg (.of_forall fun x=>by unfold ee;positivity) ((Integrable.of_integral_ne_zero (K.trans_ne (by positivity))).const_mul (exp (0.72*bb t))) (.of_forall fun x=>?_)).trans ?_
   --> x : Space
   --> ⊢ rexp (-yy t * ‖x‖) ^ 2 * ee t ‖x‖ ≤ (fun x => rexp (0.72 * bb t) * (‖x‖ ^ 0 * rexp (-((2 * yy t + 2.4 * bb t) * ‖x‖)))) x
   · simp only [ee,pow_zero,one_mul,sq,←exp_add,exp_le_exp]
     --> ⊢ -yy t * ‖x‖ + -yy t * ‖x‖ + -(2 * bb t * (‖x‖ * ‖x‖)) ≤ 0.72 * bb t + -((2 * yy t + 2.4 * bb t) * ‖x‖)
     nlinarith [mul_nonneg b.le (sq_nonneg (‖x‖-0.6))]
   --> ⊢ ∫ (a : Space), rexp (0.72 * bb t) * (‖a‖ ^ 0 * rexp (-((2 * yy t + 2.4 * bb t) * ‖a‖))) ≤ …
   rw [integral_const_mul,K];apply le_of_eq;simp only [Nat.factorial];push_cast;/-> ⊢ rexp (0.72 * bb t) * (4 * π * 2 / (2 * yy t + 2.4 * bb t) ^ 3) = … -/ ring
 --> ⊢ … ≤ π / yy t ^ 3 * (1 - 6 * bb t / yy t ^ 2 + 45 * bb t ^ 2 / yy t ^ 4)
 have i:=(I 2).const_mul (-2*bb t);have j:=(I 4).const_mul (2*bb t^2)
 --> i : Integrable (fun x => -2 * bb t * f 2 x) volume
 --> j : Integrable (fun x => 2 * bb t ^ 2 * f 4 x) volume
 refine (integral_mono_of_nonneg (.of_forall fun x=>by unfold ee;positivity) (((I 0).add i).add j) (.of_forall fun x=>?_)).trans ?_
 --> x : Space
 --> ⊢ rexp (-yy t * ‖x‖) ^ 2 * ee t ‖x‖ ≤ ((f 0 + fun x => -2 * bb t * f 2 x) + fun x => 2 * bb t ^ 2 * f 4 x) x
 · have E (z:ℝ) (h:0≤z):exp (-z)≤1-z+z^2/2:=by
    rw [exp_neg,inv_le_iff_one_le_mul₀ (exp_pos _)]
    --> ⊢ 1 ≤ (1 - z + z ^ 2 / 2) * rexp z
    have:0≤1-z+z^2/2:=by nlinarith [sq_nonneg (z-1)]
    nlinarith [mul_le_mul_of_nonneg_left (quadratic_le_exp_of_nonneg h) this,sq_nonneg (z^2)]
   refine (mul_le_mul_of_nonneg_left (E (2*bb t*‖x‖^2) (by positivity)) (sq_nonneg _)).trans (le_of_eq ?_)
   --> ⊢ rexp (-yy t * ‖x‖) ^ 2 * (1 - 2 * bb t * ‖x‖ ^ 2 + (2 * bb t * ‖x‖ ^ 2) ^ 2 / 2) = …
   simp only [Pi.add_apply,f,←exp_nat_mul];push_cast;/-> ⊢ rexp (2 * (-yy t * ‖x‖)) * … = ‖x‖ ^ 0 * rexp (-(2 * yy t * ‖x‖)) + -2 * bb t * (‖x‖ ^ 2 * rexp (-(2 * yy t * ‖x‖))) + 2 * bb t ^ 2 * (‖x‖ ^ 4 * rexp (-(2 * yy t * ‖x‖))) -/ ring_nf
 --> ⊢ ∫ (a : Space), ((f 0 + fun x => -2 * bb t * f 2 x) + fun x => 2 * bb t ^ 2 * f 4 x) a ≤ …
 rw [integral_add' ((I 0).add i) j,integral_add' (I 0) i,integral_const_mul,integral_const_mul]
 --> ⊢ ((∫ (a : Space), f 0 a) + -2 * bb t * ∫ (a : Space), f 2 a) + 2 * bb t ^ 2 * ∫ (a : Space), f 4 a ≤ …
 simp only [f,mom Y];apply le_of_eq;norm_num [Nat.factorial];field_simp;/-> ⊢ 4 * (2 ^ 2 * yy t ^ 2 * (2 ^ 2 * yy t ^ 2 + -(bb t * 24)) + bb t ^ 2 * 720) = 2 ^ 6 * (yy t ^ 2 * (yy t ^ 2 - bb t * 6) + bb t ^ 2 * 45) -/ ring
def den (t:ℕ) (c:Space) (u:Space→ℝ) (x:Space):=(∑k,(chi t c x^2*pd (unit k) u x^2-chi t c x*pd (unit k) (pd (unit k) (chi t c)) x*u x^2))/2+ -yy t/‖x-c‖*(chi t c x*u x*(chi t c x*u x))+yy t^2/8*(chi t c x*u x)^2
lemma deni (t c u) (b:0<bb t) (y:0<yy t) (h:Test u):Integrable (den t c u) ∧ 0≤(∫x,den t c u x)+3*yy t^5/(8*π)*(∫x,orb t c x*u x)^2:=by
 have s:ContDiff ℝ (⊤:ℕ∞) (chi t c):=by unfold chi;/-> ⊢ ContDiff ℝ (↑⊤) (gto (bb t) c fun x => 0) -/ fun_prop
 have T:Test fun x=>chi t c x*u x:=⟨s.mul h.1,h.2.mul_left⟩
 refine ⟨by unfold den chi;fun_prop,?_⟩
 --> ⊢ 0 ≤ (∫ (x : Space), den t c u x) + 3 * yy t ^ 5 / (8 * π) * (∫ (x : Space), orb t c x * u x) ^ 2
 have g:=hydrogen_gap y c T
 --> g : (-yy t ^ 2 / 8 * ∫ (x : Space), (chi t c x * u x) ^ 2) - 3 * yy t ^ 5 / (8 * π) * (∫ (x : Space), rexp (-yy t * ‖x - c‖) * (chi t c x * u x)) ^ 2 ≤ form₁ (fun x => -yy t / ‖x - c‖) (fun x => chi t c x * u x) fun x => chi t c x * u x
 rw [form₁_eq (by fun_prop) T.trial T.trial] at g
 --> g : … ≤ ∑ k, (∫ (x : Space), pd (unit k) (fun x => chi t c x * u x) x * pd (unit k) (fun x => chi t c x * u x) x) / 2 + ∫ (x : Space), -yy t / ‖x - c‖ * (chi t c x * u x * (chi t c x * u x))
 have e (k):∫x,(chi t c x^2*pd (unit k) u x^2-chi t c x*pd (unit k) (pd (unit k) (chi t c)) x*u x^2)=∫x,pd (unit k) (fun x=>chi t c x*u x) x*pd (unit k) (fun x=>chi t c x*u x) x:=by
  simp only [←sq];/-> ⊢ … = ∫ (x : Space), … ^ 2 -/ rw [integral_pd_mul_sq s h,integral_sub] <;> unfold chi <;> fun_prop
 unfold den
 --> ⊢ 0 ≤ (∫ (x : Space), (∑ k, (chi t c x ^ 2 * pd (unit k) u x ^ 2 - chi t c x * pd (unit k) (pd (unit k) (chi t c)) x * u x ^ 2)) / 2 + -yy t / ‖x - c‖ * (chi t c x * u x * (chi t c x * u x)) + yy t ^ 2 / 8 * (chi t c x * u x) ^ 2) + …
 rw [integral_add,integral_add,integral_div,integral_finset_sum,integral_const_mul]
 --> ⊢ 0 ≤ (((∑ i, ∫ (a : Space), chi t c a ^ 2 * pd (unit i) u a ^ 2 - chi t c a * pd (unit i) (pd (unit i) (chi t c)) a * u a ^ 2) / 2 + ∫ (a : Space), -yy t / ‖a - c‖ * (chi t c a * u a * (chi t c a * u a))) + yy t ^ 2 / 8 * ∫ (a : Space), (chi t c a * u a) ^ 2) + …
 · simp only [e,orb,mul_assoc (exp _)];rw [←sum_div] at g;/-> g : … ≤ (∑ i, ∫ (x : Space), pd (unit i) (fun x => chi t c x * u x) x * pd (unit i) (fun x => chi t c x * u x) x) / 2 + …  ⊢ 0 ≤ (((∑ x, ∫ (x_1 : Space), pd (unit x) (fun x => chi t c x * u x) x_1 * pd (unit x) (fun x => chi t c x * u x) x_1) / 2 + …) + …) + 3 * yy t ^ 5 / (8 * π) * (∫ (x : Space), rexp (-yy t * ‖x - c‖) * (chi t c x * u x)) ^ 2 -/ linarith
 --> ⊢ ∀ i ∈ univ, Integrable (fun a => chi t c a ^ 2 * pd (unit i) u a ^ 2 - chi t c a * pd (unit i) (pd (unit i) (chi t c)) a * u a ^ 2) volume
 all_goals intros;unfold chi;fun_prop
def pot (a:ℕ) (x:Space):=∑k∈range 2,qq (ty a) k*softCoulomb (mu (ty a) k) ‖x-RR a‖-ZZ a/‖x-RR a‖
def VV (x:Space):=∑a∈range 97,pot a x
@[fun_prop] lemma vw:Weight VV:=by unfold VV pot;/-> ⊢ Weight fun x => ∑ a ∈ range 97, (∑ k ∈ range 2, qq (ty a) k * softCoulomb (mu (ty a) k) ‖x - RR a‖ - ZZ a / ‖x - RR a‖) -/ fun_prop
lemma dene (a u x) (h:ZZ a=zz (ty a)):am (ty a)^2*den (ty a) (RR a) u x=am (ty a)^2*ee (ty a) ‖x-RR a‖*(∑k,pd (unit k) u x*pd (unit k) u x/2)+(pot a x-FF (ty a) ‖x-RR a‖)*(u x*u x):=by
 simp only [pot,FF,h,nu,←chis,den]
 generalize ty a=t;generalize RR a=c
 --> t : ℕ;  c : Space  ⊢ (long)
 have l:lap (chi t c) x=(4*bb t^2*‖x-c‖^2-6*bb t)*chi t c x:=by
  rw [chi,lap_gto];simp [gto,Fin.sum_univ_three,Fin.prod_univ_three,EuclideanSpace.norm_sq_eq];ring
 simp only [lap,Fin.sum_univ_three] at l ⊢
 --> l : pd (unit 0) (pd (unit 0) (chi t c)) x + pd (unit 1) (pd (unit 1) (chi t c)) x + pd (unit 2) (pd (unit 2) (chi t c)) x = …
 --> ⊢ (long)
 linear_combination (-am t^2*chi t c x*u x^2/2)*l
lemma oneB (H:B.Facts) (u) (h:Test u): -1.235*∫x,u x^2≤form₁ VV u u+∑a∈range 97,wt (ty a)*(∫x,orb (ty a) (RR a) x*u x)^2:=by
 have P:=pointB H
 --> P : ∀ᵐ (p : Space), -1.235 ≤ ∑ a ∈ range 97, FF (ty a) ‖p - RR a‖ ∧ ∑ a ∈ range 97, am (ty a) ^ 2 * ee (ty a) ‖p - RR a‖ ≤ 1
 obtain ⟨-,t,p,-⟩:=H
 --> t : ∀ a < 97, ty a < 6 ∧ ZZ a = zz (ty a)
 --> p : ∀ t < 6, 0 < bb t ∧ 0 < yy t ∧ 0 ≤ nu t (rt 1) ∧ ∀ k < 2, 0 ≤ qq t k ∧ 0 < vv t k
 have D (a) (ha:a∈range 97):=have g:=p _ (t a (mem_range.1 ha)).1;deni _ (RR a) u g.1 g.2.1 h
 --> D : ∀ a ∈ range 97, Integrable (den (ty a) (RR a) u) volume ∧ 0 ≤ (∫ (x : Space), den (ty a) (RR a) u x) + 3 * yy (ty a) ^ 5 / (8 * π) * (∫ (x : Space), orb (ty a) (RR a) x * u x) ^ 2
 have I (a) (ha:a∈range 97):=(D a ha).1.const_mul (am (ty a)^2)
 --> I : ∀ a ∈ range 97, Integrable (fun x => am (ty a) ^ 2 * den (ty a) (RR a) u x) volume
 have A:∫x,∑a∈range 97,am (ty a)^2*den (ty a) (RR a) u x≤form₁ VV u u+∫x,1.235*u x^2:=by
  rw [form₁,←integral_add (by fun_prop) (by fun_prop)]
  --> ⊢ … ≤ ∫ (a : Space), ∑ k, pd (unit k) u a * pd (unit k) u a / 2 + VV a * (u a * u a) + 1.235 * u a ^ 2
  refine integral_mono_ae (integrable_finset_sum _ I) (by fun_prop) ?_
  --> ⊢ (fun x => …) ≤ᵐ[volume] fun a => …
  filter_upwards [P] with x hx
  --> x : Space
  --> hx : -1.235 ≤ ∑ a ∈ range 97, FF (ty a) ‖x - RR a‖ ∧ ∑ a ∈ range 97, am (ty a) ^ 2 * ee (ty a) ‖x - RR a‖ ≤ 1
  --> ⊢ … ≤ ∑ k, pd (unit k) u x * pd (unit k) u x / 2 + VV x * (u x * u x) + 1.235 * u x ^ 2
  rw [sum_congr rfl fun a ha=>dene a u x (t a (mem_range.1 ha)).2,sum_add_distrib,←sum_mul,←sum_mul,sum_sub_distrib,VV]
  --> ⊢ (∑ i ∈ range 97, am (ty i) ^ 2 * ee (ty i) ‖x - RR i‖) * … + (∑ x_1 ∈ range 97, pot x_1 x - ∑ x_1 ∈ range 97, FF (ty x_1) ‖x - RR x_1‖) * (u x * u x) ≤ ∑ k, pd (unit k) u x * pd (unit k) u x / 2 + (∑ a ∈ range 97, pot a x) * (u x * u x) + 1.235 * u x ^ 2
  have:0≤∑k,pd (unit k) u x*pd (unit k) u x/2:=by simp only [←sq];/-> ⊢ 0 ≤ ∑ x_1, pd (unit x_1) u x ^ 2 / 2 -/ positivity
  linarith [mul_le_mul_of_nonneg_right hx.2 this,mul_le_mul_of_nonneg_right hx.1 (sq_nonneg (u x))]
 rw [integral_finset_sum _ I,integral_const_mul] at A
 --> A : ∑ i ∈ range 97, ∫ (a : Space), am (ty i) ^ 2 * den (ty i) (RR i) u a ≤ form₁ VV u u + 1.235 * ∫ (a : Space), u a ^ 2
 have:0≤∑a∈range 97,((∫x,am (ty a)^2*den (ty a) (RR a) u x)+wt (ty a)*(∫x,orb (ty a) (RR a) x*u x)^2):=sum_nonneg fun a ha=>by
  --> a : ℕ;  ha : a ∈ range 97  ⊢ 0 ≤ (∫ (x : Space), am (ty a) ^ 2 * den (ty a) (RR a) u x) + …
  rw [integral_const_mul,wt];/-> ⊢ 0 ≤ (am (ty a) ^ 2 * ∫ (a_1 : Space), den (ty a) (RR a) u a_1) + 3 * yy (ty a) ^ 5 / (8 * π) * am (ty a) ^ 2 * … -/ linarith [mul_nonneg (sq_nonneg (am (ty a))) (D a ha).2]
 rw [sum_add_distrib] at this;/-> this : 0 ≤ (∑ x ∈ range 97, ∫ (x_1 : Space), am (ty x) ^ 2 * den (ty x) (RR x) u x_1) + ∑ x ∈ range 97, wt (ty x) * (∫ (x_1 : Space), orb (ty x) (RR x) x_1 * u x_1) ^ 2 -/ linarith
lemma ons (H:B.Facts) {N} (x:Config N):∑i,VV (x i)+(enn-Numerics.ref/2-N*(1/√(2*π*ww)))≤(molecule N 156 nuclei).potential x ∨ ∃i j,j < i ∧ x i=x j:=by
 obtain ⟨w,t,p,-⟩:=H
 --> w : 0 < ww;  t : ∀ a < 97, ty a < 6 ∧ ZZ a = zz (ty a)
 --> p : ∀ t < 6, 0 < bb t ∧ 0 < yy t ∧ 0 ≤ nu t (rt 1) ∧ ∀ k < 2, 0 ≤ qq t k ∧ 0 < vv t k
 refine or_iff_not_imp_right.2 fun n=>?_
 --> n : ¬∃ i, ∃ j < i, x i = x j
 --> ⊢ ∑ i, VV (x i) + (enn - ref / 2 - ↑N * (1 / √(2 * π * ww))) ≤ (molecule N 156 nuclei).potential x
 have o:=(onsager_clouds x (fun _=>w) (range 97×ˢrange 2) (fun a=>qq (ty a.1) a.2) (fun a=>RR a.1) (v:=fun a=>vv (ty a.1) a.2) (fun a h=>by simp only [mem_product,mem_range] at h;exact ((p _ (t _ h.1).1).2.2.2 _ h.2).2)).trans
  (sum_le_sum fun i _=>sum_le_sum fun j h=>softCoulomb_le _ (norm_pos_iff.2 (sub_ne_zero.2 fun e=>n ⟨i,j,mem_Iio.1 h,e⟩)))
 --> o : ∑ i, (∑ a ∈ range 97 ×ˢ range 2, qq (ty a.1) a.2 * softCoulomb (1 / √(ww + vv (ty a.1) a.2)) ‖x i - RR a.1‖ - 1 / √(2 * π * ww)) - (∑ a ∈ range 97 ×ˢ range 2, ∑ b ∈ range 97 ×ˢ range 2, qq (ty a.1) a.2 * softCoulomb (1 / √(vv (ty a.1) a.2 + vv (ty b.1) b.2)) ‖RR a.1 - RR b.1‖ * qq (ty b.1) b.2) / 2 ≤ ∑ i, ∑ i_1 < i, 1 / ‖x i - x i_1‖
 have d (a b):√(∑j∈range 3,(XX a j-XX b j)^2)=‖RR a-RR b‖:=by simp [RR,EuclideanSpace.norm_eq,sum_range_succ,Fin.sum_univ_three]
 simp only [molecule,nre]
 --> ⊢ ∑ i, VV (x i) + (enn - ref / 2 - ↑N * (1 / √(2 * π * ww))) ≤ coulomb nuclei x + enn
 simp only [coulomb,nuc,sum_nucleiOf,VV,pot,Numerics.ref,d,sce,mu,sum_sub_distrib,sum_product,sum_const,card_univ,Fintype.card_fin,nsmul_eq_mul,RR] at o ⊢
 linarith
lemma many (H:B.Facts) {N} (u:Config N→ℝ) (h:Test u):∑i,((∫x,gradSqOf i u x)/2+∫x,VV (x i)*u x^2)+(enn-Numerics.ref/2-N*(1/√(2*π*ww)))*(∫x,u x^2)≤(molecule N 156 nuclei).energy u:=by
 have O:=ons H (N:=N)
 --> O : ∀ (x : Config N), ∑ i, VV (x i) + (enn - ref / 2 - ↑N * (1 / √(2 * π * ww))) ≤ (molecule N 156 nuclei).potential x ∨ ∃ i, ∃ j < i, x i = x j
 generalize enn-Numerics.ref/2-N*(1/√(2*π*ww))=c at *
 --> c : ℝ
 --> O : ∀ (x : Config N), ∑ i, VV (x i) + c ≤ (molecule N 156 nuclei).potential x ∨ ∃ i, ∃ j < i, x i = x j
 --> ⊢ … + c * ∫ (x : Config N), u x ^ 2 ≤ (molecule N 156 nuclei).energy u
 have W:=(regular_molecule N 156 nuclei).weight
 --> W : Weight (molecule N 156 nuclei).potential
 have I (i):Integrable fun x:Config N=>VV (x i)*u x^2:=by unfold VV pot;/-> ⊢ Integrable (fun x => (∑ a ∈ range 97, (∑ k ∈ range 2, qq (ty a) k * softCoulomb (mu (ty a) k) ‖x i - RR a‖ - ZZ a / ‖x i - RR a‖)) * u x ^ 2) volume -/ fun_prop
 have J (i):Integrable fun x=>gradSqOf i u x/2:=by unfold gradSqOf;/-> ⊢ Integrable (fun x => (∑ k, pd (unitOf i k) u x ^ 2) / 2) volume -/ fun_prop
 have K (i) (_:i∈univ):Integrable fun x=>gradSqOf i u x/2+VV (x i)*u x^2:=(J i).add (I i)
 simp only [←integral_div,←fun i=>integral_add (J i) (I i)]
 --> ⊢ (∑ x, ∫ (a : Config N), gradSqOf x u a / 2 + VV (a x) * u a ^ 2) + c * ∫ (x : Config N), u x ^ 2 ≤ (molecule N 156 nuclei).energy u
 rw [←integral_finset_sum _ K,←integral_const_mul,←integral_add (integrable_finset_sum _ K) (by fun_prop)]
 --> ⊢ ∫ (a : Config N), ∑ i, (gradSqOf i u a / 2 + VV (a i) * u a ^ 2) + c * u a ^ 2 ≤ (molecule N 156 nuclei).energy u
 simp only [Particles.energy,kinetic_eq]
 --> ⊢ … ≤ ∫ (x : Fin N → Space), ∑ i, gradSqOf i u x / (2 * (molecule N 156 nuclei).mass i) + (molecule N 156 nuclei).potential x * u x ^ 2
 refine integral_mono_ae ((integrable_finset_sum _ K).add (by fun_prop)) (by unfold gradSqOf;fun_prop) ?_
 --> ⊢ (fun a => …) ≤ᵐ[volume] fun x => …
 have:∀ᵐx:Config N,∀i j,j < i→x i≠x j:=by
  exact ae_distinct.mono fun x h i j l=>h i j l.ne.symm
 filter_upwards [this] with x hx
 --> x : Config N;  hx : ∀ (i j : Fin N), j < i → x i ≠ x j
 --> ⊢ ∑ i, (gradSqOf i u x / 2 + VV (x i) * u x ^ 2) + c * u x ^ 2 ≤ …
 have:=mul_le_mul_of_nonneg_right ((O x).resolve_right fun ⟨i,j,a,b⟩=>hx i j a b) (sq_nonneg (u x))
 --> this : (∑ i, VV (x i) + c) * u x ^ 2 ≤ (molecule N 156 nuclei).potential x * u x ^ 2
 simp only [molecule,mul_one,sum_add_distrib,←sum_mul] at this ⊢;/-> this : (∑ i, VV (x i) + c) * u x ^ 2 ≤ (coulomb nuclei x + nuclearRepulsion nuclei) * u x ^ 2  ⊢ ∑ x_1, gradSqOf x_1 u x / 2 + (∑ i, VV (x i)) * u x ^ 2 + c * u x ^ 2 ≤ ∑ x_1, gradSqOf x_1 u x / 2 + (coulomb nuclei x + nuclearRepulsion nuclei) * u x ^ 2 -/ linarith
lemma lower (H:B.Facts): -2642.24≤quantity:=by
 refine (regular_molecule _ _ _).le_groundEnergy_iff_states.2 fun u ⟨a,b,c,d⟩=>?_
 --> u : (Fin 312 → Space) → ℝ;  x✝ : (molecule 312 156 nuclei).IsState u;  a : ContDiff ℝ (↑⊤) u
 --> b : HasCompactSupport u;  c : (molecule 312 156 nuclei).Allowed u
 --> d : ∫ (x : Fin 312 → Space), u x ^ 2 = 1  ⊢ -2642.24 ≤ (molecule 312 156 nuclei).energy u
 have M:=many H u ⟨a,b⟩;have O:=oneB H
 --> M : ∑ i, ((∫ (x : Config 312), gradSqOf i u x) / 2 + ∫ (x : Config 312), VV (x i) * u x ^ 2) + (enn - ref / 2 - ↑312 * (1 / √(2 * π * ww))) * ∫ (x : Config 312), u x ^ 2 ≤ (molecule 312 156 nuclei).energy u
 --> O : ∀ (u : Space → ℝ), Test u → -1.235 * ∫ (x : Space), u x ^ 2 ≤ form₁ VV u u + ∑ a ∈ range 97, wt (ty a) * (∫ (x : Space), orb (ty a) (RR a) x * u x) ^ 2
 obtain ⟨-,t,p,-,-,-,-,-,-,E,-⟩:=H
 --> t : ∀ a < 97, ty a < 6 ∧ ZZ a = zz (ty a)
 --> p : ∀ t < 6, 0 < bb t ∧ 0 < yy t ∧ 0 ≤ nu t (rt 1) ∧ ∀ k < 2, 0 ≤ qq t k ∧ 0 < vv t k
 --> E : -2642.24 ≤ enn - ref / 2 - 312 * (1.235 + 1 / √(2 * π * ww)) - 2 * ∑ a ∈ range 97, wt (ty a) * nr (ty a)
 have P (a) (h:a∈range 97):=p _ (t a (mem_range.1 h)).1
 --> P : ∀ a ∈ range 97, 0 < bb (ty a) ∧ 0 < yy (ty a) ∧ 0 ≤ nu (ty a) (rt 1) ∧ ∀ k < 2, 0 ≤ qq (ty a) k ∧ 0 < vv (ty a) k
 have W (a) (h:a∈range 97):0≤wt (ty a):=by have:=(P a h).2.1;unfold wt;/-> this : 0 < yy (ty a)  ⊢ 0 ≤ 3 * yy (ty a) ^ 5 / (8 * π) * am (ty a) ^ 2 -/ positivity
 have F (s):=filling_squares (up:=156) s (by norm_num) c ⟨a,b⟩ vw (fun a h=>by obtain ⟨b,y,-⟩:=P a h;unfold orb chi;fun_prop (disch:=first|assumption|linarith)) W O
 --> F : ∀ (s : ℕ), (↑(spinCount 312 156 s) * -1.235 - ∑ a ∈ range 97, wt (ty a) * ∫ (y : Space), orb (ty a) (RR a) y ^ 2) * ∫ (x : Config 312), u x ^ 2 ≤ ∑ i with spin 156 i = s, ((∫ (x : Config 312), gradSqOf i u x) / 2 + ∫ (x : Config 312), VV (x i) * u x ^ 2)
 have S:=add_spins (F 0) (F 1)
 --> S : ((↑(spinCount 312 156 0) * -1.235 - ∑ a ∈ range 97, wt (ty a) * ∫ (y : Space), orb (ty a) (RR a) y ^ 2) * ∫ (x : Config 312), u x ^ 2) + (↑(spinCount 312 156 1) * -1.235 - ∑ a ∈ range 97, wt (ty a) * ∫ (y : Space), orb (ty a) (RR a) y ^ 2) * ∫ (x : Config 312), u x ^ 2 ≤ ∑ i, ((∫ (x : Config 312), gradSqOf i u x) / 2 + ∫ (x : Config 312), VV (x i) * u x ^ 2)
 have N:=sum_le_sum fun a h=>mul_le_mul_of_nonneg_left (orbn _ (RR a) (P a h).1 (P a h).2.1) (W a h)
 --> N : ∑ i ∈ range 97, wt (ty i) * ∫ (x : Space), orb (ty i) (RR i) x ^ 2 ≤ ∑ i ∈ range 97, wt (ty i) * nr (ty i)
 rw [show spinCount 312 156 0=156 from rfl,show spinCount 312 156 1=156 from rfl] at S
 --> S : ((↑156 * -1.235 - …) * ∫ (x : Config 312), u x ^ 2) + (↑156 * -1.235 - …) * ∫ (x : Config 312), u x ^ 2 ≤ …
 rw [d] at S M;push_cast at S M;/-> M : … + (enn - ref / 2 - 312 * (1 / √(2 * π * ww))) * 1 ≤ (molecule 312 156 nuclei).energy u;  S : (156 * -1.235 - …) * 1 + (156 * -1.235 - …) * 1 ≤ … -/ linarith
end
end

-- Module Main
theorem Facts.B (h : _root_.Facts) : B.Facts := …  -- left out, as it's much like another proof
section
theorem main : Facts → Claim (-2642.24) ∧ ¬Claim (-1765.2) := fun h => ⟨lower h.B,not_le.2 (upper h.B)⟩
end
```
